# Li₃BN⁺ with bosons: bounds proved in Lean

## Problem

I want rigorous lower and upper bounds on the lowest energy, in hartree, that the following system would have if its 20 electrons were spinless bosons of the same mass and charge: the cluster Li₃BN⁺. The lowest energy is the infimum of the spectrum, whether or not the particles stay together. The nuclei are fixed. The Hamiltonian is the nonrelativistic Coulomb one for point charges, with no other interaction. Energies include the repulsion of the fixed nuclei. The Lean file below gives their positions in bohr, and the masses in electron masses.

## Result

The exact value is between -192.8290 and -154.6879. The bounds differ by 20% of the size of the lower one.

## The claim in Lean 4

```lean
import Mathlib

open MeasureTheory

abbrev Space := EuclideanSpace ℝ (Fin 3)

/-- `N` quantum particles: their masses, their potential energy, and a condition on their wave function. -/
structure Particles (N : ℕ) where
  mass : Fin N → ℝ
  potential : (Fin N → Space) → ℝ
  Allowed : ((Fin N → Space) → ℝ) → Prop

def Particles.IsState {N : ℕ} (S : Particles N) (ψ : (Fin N → Space) → ℝ) : Prop :=
  ContDiff ℝ (⊤ : ℕ∞) ψ ∧ HasCompactSupport ψ ∧ S.Allowed ψ ∧ ∫ x, ψ x ^ 2 = 1

noncomputable def kinetic {N : ℕ} (mass : Fin N → ℝ) (ψ : (Fin N → Space) → ℝ)
    (x : Fin N → Space) : ℝ :=
  ∑ i, ∑ k, fderiv ℝ ψ x (Pi.single i (EuclideanSpace.single k 1)) ^ 2 / (2 * mass i)

noncomputable def Particles.energy {N : ℕ} (S : Particles N) (ψ : (Fin N → Space) → ℝ) : ℝ :=
  ∫ x, (kinetic S.mass ψ x + S.potential x * ψ x ^ 2)

noncomputable def Particles.groundEnergy {N : ℕ} (S : Particles N) : ℝ :=
  sInf (S.energy '' {ψ | S.IsState ψ})

/-- The Pauli principle for electrons, of which the first `up` have spin up and the rest spin down. -/
def Pauli {N : ℕ} (up : ℕ) (ψ : (Fin N → Space) → ℝ) : Prop :=
  ∀ i j : Fin N, i ≠ j → (i.val < up ↔ j.val < up) → ∀ x, ψ (x ∘ Equiv.swap i j) = -ψ x

/-- The Coulomb energy of electrons at `x`, among nuclei given as (charge, position). -/
noncomputable def coulomb {N : ℕ} (nuclei : List (ℝ × Space)) (x : Fin N → Space) : ℝ :=
  ∑ i, ((∑ j ∈ Finset.Iio i, 1 / ‖x i - x j‖) - (nuclei.map fun n => n.1 / ‖x i - n.2‖).sum)

/-- The Coulomb repulsion of the nuclei, with each pair counted once. -/
noncomputable def nuclearRepulsion : List (ℝ × Space) → ℝ
  | [] => 0
  | n :: rest => (rest.map fun m => n.1 * m.1 / ‖n.2 - m.2‖).sum + nuclearRepulsion rest

/-- `N` electrons, `up` of them with spin up, among fixed nuclei. -/
noncomputable def molecule (N up : ℕ) (nuclei : List (ℝ × Space)) : Particles N where
  mass _ := 1
  potential x := coulomb nuclei x + nuclearRepulsion nuclei
  Allowed := Pauli up

/-- The same particles, with a further condition on their wave function. -/
def Particles.restrict {N : ℕ} (S : Particles N) (P : ((Fin N → Space) → ℝ) → Prop) : Particles N :=
  { S with Allowed := fun ψ => S.Allowed ψ ∧ P ψ }

/-- The same particles, with `V` added to their potential energy. -/
def Particles.perturb {N : ℕ} (S : Particles N) (V : (Fin N → Space) → ℝ) : Particles N :=
  { S with potential := fun x => S.potential x + V x }

/-- The energy levels, by the min-max principle. They are counted from 0, with multiplicity. -/
noncomputable def Particles.level {N : ℕ} (S : Particles N) (k : ℕ) : ℝ :=
  sInf {E | ∃ ψ : Fin (k + 1) → (Fin N → Space) → ℝ, ∀ c : Fin (k + 1) → ℝ, ∑ a, c a ^ 2 = 1 →
    S.IsState (∑ a, c a • ψ a) ∧ S.energy (∑ a, c a • ψ a) ≤ E}

noncomputable def mean {N : ℕ} (f ψ : (Fin N → Space) → ℝ) : ℝ :=
  ∫ x, f x * ψ x ^ 2

/-- The value of `A` in the ground state, or its least value if there are several: the lower limit of
`A ψ` as the energy of `ψ` tends to the lowest. -/
noncomputable def Particles.groundValue {N : ℕ} (S : Particles N) (A : ((Fin N → Space) → ℝ) → ℝ) : ℝ :=
  sSup {a | ∃ ε > 0, ∀ ψ, S.IsState ψ → S.energy ψ ≤ S.groundEnergy + ε → a ≤ A ψ}

/-- Moving point charges, among any fixed nuclei. Particles with the same label are identical and have
the same spin projection. They are bosons if that label is in `bosons`, and otherwise fermions. -/
noncomputable def moving (N : ℕ) (mass charge : Fin N → ℝ) (label : Fin N → ℕ) (bosons : List ℕ)
    (fixed : List (ℝ × Space)) : Particles N where
  mass := mass
  potential x := (∑ i, ((∑ j ∈ Finset.Iio i, charge i * charge j / ‖x i - x j‖) +
    (fixed.map fun n => charge i * n.1 / ‖x i - n.2‖).sum)) + nuclearRepulsion fixed
  Allowed ψ := ∀ i j, i ≠ j → label i = label j →
    ∀ x, ψ (x ∘ Equiv.swap i j) = if label i ∈ bosons then ψ x else -ψ x

noncomputable def nuclei : List (ℝ × Space) :=
  [(7, !₂[-1.125, 0.001, 0]), (5, !₂[1.317, -0.019, 0]), (3, !₂[-2.577, -3.118, 0]),
   (3, !₂[-2.379, 3.213, 0]), (3, !₂[5.388, -0.065, 0])]

noncomputable def particles : Particles 20 :=
  moving 20
    (mass := ![1, 1, 1, 1, 1, 1, 1, 1, 1, 1, 1, 1, 1, 1, 1, 1, 1, 1, 1, 1])
    (charge := ![-1, -1, -1, -1, -1, -1, -1, -1, -1, -1, -1, -1, -1, -1, -1, -1, -1, -1, -1, -1])
    (label := ![0, 0, 0, 0, 0, 0, 0, 0, 0, 0, 0, 0, 0, 0, 0, 0, 0, 0, 0, 0])
    (bosons := [0]) (fixed := nuclei)

noncomputable def quantity : ℝ :=
  particles.groundEnergy

def Claim (bound : ℝ) : Prop :=
  bound ≤ quantity
```

## Numerical facts

These assertions were checked in ball arithmetic. The proof assumes them, as the proposition `Facts` about exact real numbers, with their definitions in the namespace `Numerics`. A body of `...` stands for an array in the certificate.

```python
bits = 64
def R(a:Nat)->Real: ...
def w(a:Nat,k:Nat)->Real: ...
def c(a:Nat,k:Nat)->Real: ...
def t(a:Nat,k:Nat)->Real: ...
def F(a:Nat,k:Nat)->Real: ...
def e(a:Nat,k:Nat)->Real: ...
def S(a:Nat,k:Nat)->Real: ...
def o(a:Nat,k:Nat,b:Nat)->Real: ...
def u(a:Nat,k:Nat)->Real: ...
def C(a:Nat,k:Nat)->Real: ...
def A(a:Nat)->Nat: ...
def E()->Real: ...
def Z(a:Nat)->Real:
    return 7 if a==0 else 5 if a==1 else 3
def X(a:Nat)->Real:
    return -1.125 if a==0 else 1.317 if a==1 else -2.577 if a==2 else -2.379 if a==3 else 5.388
def Y(a:Nat)->Real:
    return 0.001 if a==0 else -0.019 if a==1 else -3.118 if a==2 else 3.213 if a==3 else -0.065
@table(5,5)
def d(a:Nat,b:Nat)->Real:
    return 0 if a==b else sqrt((X(a)-X(b))**2+(Y(a)-Y(b))**2)
def K(s:Real,r:Real)->Real:
    return erf(r/sqrt(s))/r if 0.000000000001<r else 2/sqrt(pi)/sqrt(s)*boys(0,(r/sqrt(s))**2)
def pl(a:Nat,s:Real,l:Real,h:Real)->Real:
    return sum(c(a,k)*K(s+w(a,k),h if 0<=c(a,k) else l) for k in range(10))
def fl(a:Nat,l:Real,h:Real)->Real:
    return sum(F(a,k)*max(t(a,k)-(h if 0<=F(a,k) else l),0)**2 for k in range(16))
def gl(a:Nat,l:Real,h:Real)->Real:
    return sum(F(a,k)*max(t(a,k)-(h if 0<=F(a,k) else l),0) for k in range(16))
def own(a:Nat,s:Real,z:Real,l:Real,h:Real)->Real:
    y=pl(a,s,l,h)-gl(a,h,l)-max(fl(a,l,h)**2,fl(a,h,l)**2)/2-z
    return fl(a,l,h)-Z(a)+min(y*l,y*h)
def grid(l:Real,h:Real,n:Nat,j:Nat)->Real:
    return l+(h-l)*j/n
def lo(a:Nat,m:Nat,b:Nat)->Real:
    return max(d(a,b)-e(a,m+1),e(a,m)-R(a)+R(b))
def gr(a:Nat,m:Nat,b:Nat,j:Nat)->Real:
    return grid(lo(a,m,b),d(a,b)+e(a,m+1),2000,j)
def oth(b:Nat,s:Real,l:Real,h:Real)->Real:
    return pl(b,s,l,h)-Z(b)/l
def nr()->Real:
    return sum(Z(b)*Z(a)/d(b,a) for a in range(5) for b in range(a))
def DD()->Real:
    return sum(c(a,k)*c(b,l)*K(w(a,k)+w(b,l),d(a,b)) for a in range(5) for k in range(10) for b in range(5) for l in range(10))
def v(i:Nat,k:Nat,l:Nat)->Real:
    return u(i,k)*u(i,l)/(u(i,k)+u(i,l))
def q(i:Nat,k:Nat,l:Nat)->Real:
    return C(i,k)*C(i,l)/(sqrt(pi)*sqrt(u(i,k)+u(i,l)))**3
assert all(0<w(a,k) for a in range(5) for k in range(10))
assert all(t(a,k)<=R(a) for a in range(5) for k in range(16))
assert all(a==b or R(a)+R(b)<=d(a,b) for a in range(5) for b in range(5))
assert all(e(a,0)==0 and 0<R(a) and 1000+R(a)<=e(a,400) for a in range(5))
assert all(0<S(a,m) and 0<=e(a,m) and e(a,m)<=e(a,m+1) and E()+K(S(a,m)+S(a,m),0)/2<=sum(o(a,m,b) for b in range(5)) for a in range(5) for m in range(400))
assert all(0<=own(a,S(a,m),o(a,m,a),grid(e(a,m),e(a,m+1),2000,j),grid(e(a,m),e(a,m+1),2000,j+1)) for a in range(5) for m in range(400) for j in range(2000))
assert all(a==b or all(0<gr(a,m,b,j) and o(a,m,b)<=oth(b,S(a,m),gr(a,m,b,j),gr(a,m,b,j+1)) for j in range(2000)) for a in range(5) for m in range(400) for b in range(5))
assert E()+K(200,0)/2<=sum(sum(min(c(a,k),0)*K(100+w(a,k),1000) for k in range(10))-Z(a)/1000 for a in range(5))
assert all(A(i)<5 and all(0<u(i,k) and 0<C(i,k) for k in range(12)) for i in range(20))
@table(20)
def nm(i:Nat)->Real:
    return sum(q(i,k,l) for k in range(12) for l in range(12))
@table(20,12,12)
def Q(i:Nat,k:Nat,l:Nat)->Real:
    return q(i,k,l)/nm(i)
def TT(i:Nat)->Real:
    return sum(Q(i,k,l)*(2/(u(i,k)+u(i,l))) for k in range(12) for l in range(12))
def VV(i:Nat,s:Real,b:Nat)->Real:
    return sum(Q(i,k,l)*K(v(i,k,l)+s,d(A(i),b)) for k in range(12) for l in range(12))
def JJ(i:Nat,j:Nat)->Real:
    return sum(Q(j,k,l)*VV(i,v(j,k,l),A(j)) for k in range(12) for l in range(12))
def UB()->Real:
    return sum(3/2*TT(i) for i in range(20))+(sum(sum(JJ(i,j) if j<i else 0 for j in range(20))-sum(Z(b)*VV(i,0,b) for b in range(5)) for i in range(20))+nr())
assert -192.8290<=20*E()-DD()/2+nr() and UB()<-154.6879
```

The certificate's arrays, by value or by size: R = [1.199999, 1.2420808987085592, 2.2404153992168157, 2.2481086270275403, 2.829176980002207]; w: 5 × 10; c: 5 × 10; t: 5 × 16; F: 5 × 16; e: 5 × 401; S: 5 × 400; o: 5 × 400 × 5; u: 20 × 12; C: 20 × 12; A = [0, 0, 0, 0, 0, 0, 0, 0, 1, 1, 1, 1, 1, 2, 2, 3, 3, 4, 4, 4]; E = -3.13719777945843.

## Proof

Comments that start with `-->` or `/->` are Lean's own output: what is new in the first goal and its hypotheses before the next tactic, apart from very long entries. In them, … is a subterm that hasn't changed since that goal or hypothesis was last shown.

```lean
noncomputable section
open Real Set Filter Topology
def G (s:ℝ) (x:Space):ℝ := exp (-‖x‖^2/s)/(√π*√s)^3
lemma Gp {s:ℝ} (h:0<s) (x):0<G s x := by unfold G; /-> ⊢ 0 < rexp (-‖x‖ ^ 2 / s) / (√π * √s) ^ 3 -/ positivity
lemma G1 {s:ℝ} (h:0<s) (a):∫ x,G s (x-a)=1 := by
  rw [integral_sub_right_eq_self (G s)]
  --> ⊢ ∫ (x : Space), G s x ∂volume = 1
  have e (x:Space): -‖x‖^2/s= -s⁻¹*‖x‖^2 := by ring
  simp only [G,e]
  --> ⊢ ∫ (x : Space), rexp (-s⁻¹ * ‖x‖ ^ 2) / (√π * √s) ^ 3 ∂volume = 1
  rw [integral_div,GaussianFourier.integral_rexp_neg_mul_sq_norm (inv_pos.2 h),div_eq_one_iff_eq (by positivity),←sqrt_mul pi_pos.le,sqrt_eq_rpow,←rpow_natCast,←rpow_mul (by positivity)]
  --> ⊢ (π / s⁻¹) ^ (↑(Module.finrank ℝ Space) / 2) = (π * s) ^ (1 / 2 * ↑3)
  norm_num
lemma Gi {s:ℝ} (h:0<s) (a):Integrable fun x=>G s (x-a) := .of_integral_ne_zero (by simp [G1 h])
lemma ns (x:Space):‖x‖^2=∑ k,x k^2 := by simp [EuclideanSpace.norm_sq_eq]
lemma GG {s t:ℝ} (h:0<s) (g:0<t) (a b x:Space):G s (x-a)*G t (x-b)=G (s+t) (a-b)*G (s*t/(s+t)) (x-(a+(s/(s+t))•(b-a))) := by
  simp only [G,div_mul_div_comm,←exp_add]
  --> ⊢ rexp (-‖x - a‖ ^ 2 / s + -‖x - b‖ ^ 2 / t) / ((√π * √s) ^ 3 * (√π * √t) ^ 3) = rexp (-‖a - b‖ ^ 2 / (s + t) + -‖x - (a + (s / (s + t)) • (b - a))‖ ^ 2 / (s * t / (s + t))) / ((√π * √(s + t)) ^ 3 * (√π * √(s * t / (s + t))) ^ 3)
  congr 1
  --> ⊢ rexp (-‖x - a‖ ^ 2 / s + -‖x - b‖ ^ 2 / t) = rexp (-‖a - b‖ ^ 2 / (s + t) + -‖x - (a + (s / (s + t)) • (b - a))‖ ^ 2 / (s * t / (s + t)))
  · congr 1; simp [ns,Fin.sum_univ_three]; field_simp; ring
  --> ⊢ (√π * √s) ^ 3 * (√π * √t) ^ 3 = (√π * √(s + t)) ^ 3 * (√π * √(s * t / (s + t))) ^ 3
  · rw [sqrt_div (by positivity),sqrt_mul h.le]; /-> ⊢ (√π * √s) ^ 3 * (√π * √t) ^ 3 = (√π * √(s + t)) ^ 3 * (√π * (√s * √t / √(s + t))) ^ 3 -/ field_simp
def HI {α} [MeasureSpace α] (f:α → ℝ) (v:ℝ) := Integrable f ∧ ∫ x,f x=v
section
variable {α:Type} [MeasureSpace α] {f g:α → ℝ} {a b:ℝ}
lemma HI.mul (h:HI f a) (c:ℝ):HI (fun x=>c*f x) (c*a) := ⟨h.1.const_mul c,by rw [integral_const_mul,h.2]⟩
lemma HI.add (h:HI f a) (k:HI g b):HI (fun x=>f x+g x) (a+b) := ⟨h.1.add k.1,by rw [integral_add h.1 k.1,h.2,k.2]⟩
lemma HI.sub (h:HI f a) (k:HI g b):HI (fun x=>f x-g x) (a-b) := ⟨h.1.sub k.1,by rw [integral_sub h.1 k.1,h.2,k.2]⟩
lemma HI.sum {ι} (s:Finset ι) {f:ι → α → ℝ} {a:ι → ℝ} (h:∀ i∈s,HI (f i) (a i)):HI (fun x=>∑ i∈s,f i x) (∑ i∈s,a i) := …  -- left out, as it's much like another proof
lemma HI.su {ι} [Fintype ι] {f:ι → α → ℝ} {a:ι → ℝ} (h:∀ i,HI (f i) (a i)):HI (fun x=>∑ i,f i x) (∑ i,a i) := .sum _ fun i _=>h i
lemma HI.co (h:HI f a) (e:∀ x,f x=g x) (k:a=b):HI g b := by rwa [←funext e,←k]
lemma HI.le (h:HI f a) (k:HI g b) (e:∀ x,f x ≤ g x):a ≤ b := by rw [←h.2,←k.2]; exact integral_mono h.1 k.1 e
lemma HI.nn (h:HI f a) (e:∀ x,0 ≤ f x):0 ≤ a := h.2 ▸ integral_nonneg e
lemma hi (h:Integrable f):HI f (∫ x,f x) := ⟨h,rfl⟩
end
lemma Gc {s t:ℝ} (h:0<s) (g:0<t) (a b):HI (fun x=>G s (x-a)*G t (x-b)) (G (s+t) (a-b)) := by
  have p:0<s*t/(s+t) := by positivity
  exact (HI.mul ⟨Gi p _,G1 p _⟩ _).co (fun x=>(GG h g a b x).symm) (mul_one _)
def kk (s:ℝ) (x:Space) := ∫ t in Ioi (0:ℝ),π*G (s+t) x
lemma ksub {s:ℝ} (h:0 ≤ s) (x):kk s x=2/√π*∫ u in {u:ℝ|0<u ∧ s*u^2<1},exp (-‖x‖^2*u^2) := by
  have im:(fun u:ℝ=>(u^2)⁻¹-s) '' {u|0<u ∧ s*u^2<1}=Ioi 0 := by
    ext t; constructor
    --> t : ℝ  ⊢ t ∈ (fun u => (u ^ 2)⁻¹ - s) '' {u | 0 < u ∧ s * u ^ 2 < 1} → t ∈ Ioi 0
    · rintro ⟨u,⟨a,b⟩,rfl⟩
      --> u : ℝ;  a : 0 < u;  b : s * u ^ 2 < 1  ⊢ (fun u => (u ^ 2)⁻¹ - s) u ∈ Ioi 0
      simpa using (lt_div_iff₀ (pow_pos a 2)).2 b
    --> t : ℝ  ⊢ t ∈ Ioi 0 → t ∈ (fun u => (u ^ 2)⁻¹ - s) '' {u | 0 < u ∧ s * u ^ 2 < 1}
    · intro (p:0<t)
      --> p : 0 < t
      have q:0<s+t := by positivity
      refine ⟨(√(s+t))⁻¹,⟨by positivity,?_⟩,by simp [sq_sqrt q.le]⟩
      --> ⊢ s * (√(s + t))⁻¹ ^ 2 < 1
      rw [inv_pow,sq_sqrt q.le,mul_inv_lt_iff₀ q]; /-> ⊢ s < 1 * (s + t) -/ linarith
  have m:MeasurableSet {u:ℝ|0<u ∧ s*u^2<1} := by measurability
  rw [kk,←im,integral_image_eq_integral_abs_deriv_smul m (f':=fun u=> -(2*u)/(u^2)^2),←integral_const_mul]
  --> ⊢ ∫ (x_1 : ℝ) in {u | 0 < u ∧ s * u ^ 2 < 1}, |-(2 * x_1) / (x_1 ^ 2) ^ 2| • (π * G (s + ((x_1 ^ 2)⁻¹ - s)) x) = ∫ (a : ℝ) in {u | 0 < u ∧ s * u ^ 2 < 1}, 2 / √π * rexp (-‖x‖ ^ 2 * a ^ 2)
  · refine setIntegral_congr_fun m fun u ⟨p,_⟩=>?_
    --> u : ℝ;  x✝ : u ∈ {u | 0 < u ∧ s * u ^ 2 < 1};  p : 0 < u;  right✝ : s * u ^ 2 < 1
    --> ⊢ |-(2 * u) / (u ^ 2) ^ 2| • (π * G (s + ((u ^ 2)⁻¹ - s)) x) = 2 / √π * rexp (-‖x‖ ^ 2 * u ^ 2)
    simp only [G,add_sub_cancel,sqrt_inv,sqrt_sq p.le,div_inv_eq_mul,smul_eq_mul]
    --> ⊢ |-(2 * u) / (u ^ 2) ^ 2| * (π * (rexp (-‖x‖ ^ 2 * u ^ 2) / (√π * u⁻¹) ^ 3)) = 2 / √π * rexp (-‖x‖ ^ 2 * u ^ 2)
    rw [neg_div,abs_neg,abs_of_pos (by positivity)]
    --> ⊢ 2 * u / (u ^ 2) ^ 2 * (π * (rexp (-‖x‖ ^ 2 * u ^ 2) / (√π * u⁻¹) ^ 3)) = 2 / √π * rexp (-‖x‖ ^ 2 * u ^ 2)
    field_simp; /-> ⊢ π = √π ^ 2 -/ simp [pi_pos.le]
  --> ⊢ ∀ x ∈ {u | 0 < u ∧ s * u ^ 2 < 1}, HasDerivWithinAt (fun u => (u ^ 2)⁻¹ - s) (-(2 * x) / (x ^ 2) ^ 2) {u | 0 < u ∧ s * u ^ 2 < 1} x
  · intro u p
    --> u : ℝ;  p : u ∈ {u | 0 < u ∧ s * u ^ 2 < 1}
    --> ⊢ HasDerivWithinAt (fun u => (u ^ 2)⁻¹ - s) (-(2 * u) / (u ^ 2) ^ 2) {u | 0 < u ∧ s * u ^ 2 < 1} u
    simpa using (((hasDerivAt_pow 2 u).inv (pow_pos p.1 2).ne').sub_const s).hasDerivWithinAt
  --> ⊢ InjOn (fun u => (u ^ 2)⁻¹ - s) {u | 0 < u ∧ s * u ^ 2 < 1}
  · intro a p b q e
    --> a : ℝ;  p : a ∈ {u | 0 < u ∧ s * u ^ 2 < 1};  b : ℝ;  q : b ∈ {u | 0 < u ∧ s * u ^ 2 < 1}
    --> e : (fun u => (u ^ 2)⁻¹ - s) a = (fun u => (u ^ 2)⁻¹ - s) b  ⊢ a = b
    simpa [sq_eq_sq₀ p.1.le q.1.le] using e
lemma k0 (x):kk 0 x=1/‖x‖ := by
  rw [ksub le_rfl,show {u:ℝ|0<u ∧ 0*u^2<1}=Ioi 0 by ext; simp,integral_gaussian_Ioi,sqrt_div pi_pos.le,sqrt_sq (norm_nonneg _)]
  --> ⊢ 2 / √π * (√π / ‖x‖ / 2) = 1 / ‖x‖
  field_simp
open Numerics (K)
lemma Ke (s r:ℝ):K s r=2/√π/√s*Numerics.boys 0 ((r/√s)^2) := by
  unfold K; split_ifs with h
  swap; /-> h : ¬1e-12 < r  ⊢ 2 / √π / √s * Numerics.boys 0 ((r / √s) ^ 2) = 2 / √π / √s * Numerics.boys 0 ((r / √s) ^ 2) -/ rfl
  --> h : 1e-12 < r  ⊢ Numerics.erf (r / √s) / r = 2 / √π / √s * Numerics.boys 0 ((r / √s) ^ 2)
  have n:r≠0 := by intro e; /-> e : r = 0  ⊢ False -/ norm_num [e] at h
  have e:=intervalIntegral.smul_integral_comp_mul_left (a:=0) (b:=1) (fun t:ℝ=>exp (-t^2)) (r/√s)
  --> e : (r / √s) • ∫ (x : ℝ) in 0..1, rexp (-(r / √s * x) ^ 2) = ∫ (x : ℝ) in r / √s * 0..r / √s * 1, rexp (-x ^ 2)
  simp only [mul_zero,mul_one,mul_pow,smul_eq_mul] at e
  --> e : r / √s * ∫ (x : ℝ) in 0..1, rexp (-((r / √s) ^ 2 * x ^ 2)) = ∫ (x : ℝ) in 0..r / √s, rexp (-x ^ 2)
  simp only [Numerics.erf,Numerics.boys,←e,mul_zero,pow_zero,one_mul,neg_mul]
  --> ⊢ 2 / √π * (r / √s * ∫ (x : ℝ) in 0..1, rexp (-((r / √s) ^ 2 * x ^ 2))) / r = 2 / √π / √s * ∫ (t : ℝ) in 0..1, rexp (-((r / √s) ^ 2 * t ^ 2))
  rw [div_eq_iff n]; /-> ⊢ … = (2 / √π / √s * …) * r -/ ring
lemma kset {s:ℝ} (h:0<s):{u:ℝ|0<u ∧ s*u^2<1}=Ioo 0 (1/√s) := by
  ext u; refine and_congr_right fun p=>?_
  --> u : ℝ;  p : 0 < u  ⊢ s * u ^ 2 < 1 ↔ u < 1 / √s
  rw [←sq_lt_sq₀ p.le (by positivity),div_pow,sq_sqrt h.le,lt_div_iff₀' h,one_pow]
lemma kK {s:ℝ} (h:0<s) (x):kk s x=K s ‖x‖ := by
  rw [ksub h.le,kset h,←integral_Ioc_eq_integral_Ioo,←intervalIntegral.integral_of_le (by positivity)]
  --> ⊢ 2 / √π * ∫ (x_1 : ℝ) in 0..1 / √s, rexp (-‖x‖ ^ 2 * x_1 ^ 2) = K s ‖x‖
  have e (t:ℝ):t^(2*0)*exp (-(‖x‖/√s)^2*t^2)=exp (-‖x‖^2*(t/√s)^2) := by ring_nf
  simp only [Ke,Numerics.boys,e]
  --> ⊢ … = 2 / √π / √s * ∫ (t : ℝ) in 0..1, rexp (-‖x‖ ^ 2 * (t / √s) ^ 2)
  rw [intervalIntegral.integral_comp_div (fun u=>exp (-‖x‖^2*u^2)) (by positivity),zero_div,smul_eq_mul,←mul_assoc,div_mul_cancel₀ _ (by positivity)]
lemma Kp {s:ℝ} (h:0<s) (r):0<K s r := by
  rw [Ke]
  --> ⊢ 0 < 2 / √π / √s * Numerics.boys 0 ((r / √s) ^ 2)
  refine mul_pos (by positivity) (intervalIntegral.intervalIntegral_pos_of_pos (Continuous.intervalIntegrable (by fun_prop) _ _) (fun x=>by simp [exp_pos]) one_pos)
lemma Km (s) {a b:ℝ} (h:0 ≤ a) (g:a ≤ b):K s b ≤ K s a := by
  rw [Ke,Ke]
  --> ⊢ 2 / √π / √s * Numerics.boys 0 ((b / √s) ^ 2) ≤ 2 / √π / √s * Numerics.boys 0 ((a / √s) ^ 2)
  refine mul_le_mul_of_nonneg_left (intervalIntegral.integral_mono zero_le_one (Continuous.intervalIntegrable (by fun_prop) _ _) (Continuous.intervalIntegrable (by fun_prop) _ _) fun x=>?_) (by positivity)
  --> x : ℝ  ⊢ x ^ (2 * 0) * rexp (-(b / √s) ^ 2 * x ^ 2) ≤ x ^ (2 * 0) * rexp (-(a / √s) ^ 2 * x ^ 2)
  simp only [mul_zero,pow_zero]; /-> ⊢ 1 * rexp (-(b / √s) ^ 2 * x ^ 2) ≤ 1 * rexp (-(a / √s) ^ 2 * x ^ 2) -/ gcongr
lemma Kle {s:ℝ} (h:0<s) {x:Space} (n:x≠0):K s ‖x‖ ≤ 1/‖x‖ := by
  rw [←kK h,←k0,ksub h.le,ksub le_rfl]
  --> ⊢ 2 / √π * ∫ (u : ℝ) in {u | 0 < u ∧ s * u ^ 2 < 1}, rexp (-‖x‖ ^ 2 * u ^ 2) ≤ 2 / √π * ∫ (u : ℝ) in {u | 0 < u ∧ 0 * u ^ 2 < 1}, rexp (-‖x‖ ^ 2 * u ^ 2)
  refine mul_le_mul_of_nonneg_left (setIntegral_mono_set (integrable_exp_neg_mul_sq (by positivity)).integrableOn (.of_forall fun _=>(exp_pos _).le) (.of_forall fun u p=>⟨p.1,by simp⟩)) (by positivity)
lemma ki {s:ℝ} (h:0<s) (x):Integrable (fun t=>π*G (s+t) x) (volume.restrict (Ioi 0)) := .of_integral_ne_zero ((kK h x).trans_ne (Kp h _).ne')
lemma Gk {s t:ℝ} (h:0<s) (g:0 ≤ t) (a b):HI (fun x=>G s (x-a)*kk t (x-b)) (K (s+t) ‖a-b‖) := by
  have p:0<s+t := by positivity
  suffices e:∫ x,G s (x-a)*kk t (x-b)=K (s+t) ‖a-b‖ from ⟨.of_integral_ne_zero (e.trans_ne (Kp p _).ne'),e⟩
  --> ⊢ ∫ (x : Space), G s (x - a) * kk t (x - b) = K (s + t) ‖a - b‖
  have H (u:ℝ) (q:0<u):HI (fun x=>G s (x-a)*(π*G (t+u) (x-b))) (π*G (s+t+u) (a-b)) :=
    ((Gc h (show 0<t+u by positivity) a b).mul π).co (fun x=>by ring) (by rw [add_assoc])
  rw [←kK p]; simp only [kk,←integral_const_mul]
  --> ⊢ ∫ (x : Space), ∫ (a_1 : ℝ) in Ioi 0, G s (x - a) * (π * G (t + a_1) (x - b)) = ∫ (t_1 : ℝ) in Ioi 0, π * G (s + t + t_1) (a - b)
  rw [integral_integral_swap]
  --> ⊢ ∫ (y : ℝ) in Ioi 0, ∫ (x : Space), G s (x - a) * (π * G (t + y) (x - b)) = …
  · exact setIntegral_congr_fun measurableSet_Ioi fun u q=>(H u q).2
  --> ⊢ Integrable (Function.uncurry fun x a_1 => …) (volume.prod (volume.restrict (Ioi 0)))
  have m:=ae_restrict_mem (μ:=volume) (measurableSet_Ioi (a:=(0:ℝ)))
  --> m : ∀ᵐ (x : ℝ) ∂volume.restrict (Ioi 0), x ∈ Ioi 0
  refine (integrable_prod_iff' (Measurable.aestronglyMeasurable (by unfold G Function.uncurry; fun_prop))).2 ⟨m.mono fun u q=>(H u q).1,(ki p (a-b)).congr (m.mono fun u (q:0<u)=>?_)⟩
  --> u : ℝ;  q : 0 < u
  --> ⊢ (fun t_1 => π * G (s + t + t_1) (a - b)) u = (fun y => ∫ (x : Space), ‖Function.uncurry (fun x a_1 => …) (x, y)‖) u
  refine (H u q).2.symm.trans (integral_congr_ae (.of_forall fun x=>?_))
  --> x : Space
  --> ⊢ (fun x => G s (x - a) * (π * G (t + u) (x - b))) x = (fun x => ‖Function.uncurry … (x, u)‖) x
  exact (norm_of_nonneg (mul_pos (Gp h _) (mul_pos pi_pos (Gp (by positivity) _))).le).symm
lemma pd {ι} [Fintype ι] (c s:ι → ℝ) (a:ι → Space) (h:∀ i,0<s i):0 ≤ ∑ i,∑ j,c i*c j*K (s i+s j) ‖a i-a j‖ := by
  have I i j:=(ki (add_pos (h i) (h j)) (a i-a j)).const_mul (c i*c j)
  --> I : ∀ (i j : ι), Integrable (fun x => c i * c j * (π * G (s i + s j + x) (a i - a j))) (volume.restrict (Ioi 0))
  simp only [←kK (add_pos (h _) (h _)),kk,←integral_const_mul]
  --> ⊢ 0 ≤ ∑ x, ∑ x_1, ∫ (a_1 : ℝ) in Ioi 0, c x * c x_1 * (π * G (s x + s x_1 + a_1) (a x - a x_1))
  simp only [←integral_finset_sum _ fun j _=>I _ j]
  --> ⊢ 0 ≤ ∑ x, ∫ (a_1 : ℝ) in Ioi 0, ∑ i, c x * c i * (π * G (s x + s i + a_1) (a x - a i))
  rw [←integral_finset_sum _ fun i _=>integrable_finset_sum _ fun j _=>I i j]
  --> ⊢ 0 ≤ ∫ (a_1 : ℝ) in Ioi 0, ∑ i, ∑ i_1, c i * c i_1 * (π * G (s i + s i_1 + a_1) (a i - a i_1))
  refine setIntegral_nonneg measurableSet_Ioi fun t (p:0<t)=>?_
  --> t : ℝ;  p : 0 < t  ⊢ 0 ≤ ∑ i, ∑ i_1, c i * c i_1 * (π * G (s i + s i_1 + t) (a i - a i_1))
  have q i:0<s i+t/2 := by linarith [h i]
  refine HI.nn (f:=fun x=>π*(∑ i,c i*G (s i+t/2) (x-a i))^2) ((HI.su fun i=>HI.su fun j=>((Gc (q i) (q j) (a i) (a j)).mul π).mul (c i*c j)).co (fun x=>?_) ?_) fun x=>by positivity
  --> x : Space
  --> ⊢ ∑ i, ∑ i_1, c i * c i_1 * (π * (G (s i + t / 2) (x - a i) * G (s i_1 + t / 2) (x - a i_1))) = π * (∑ i, c i * G (s i + t / 2) (x - a i)) ^ 2
  · rw [sq,Finset.sum_mul_sum]; simp only [Finset.mul_sum]; congr! 2; /-> x✝¹ : ι;  a✝¹ : x✝¹ ∈ Finset.univ;  x✝ : ι;  a✝ : x✝ ∈ Finset.univ  ⊢ c x✝¹ * c x✝ * (π * (G (s x✝¹ + t / 2) (x - a x✝¹) * G (s x✝ + t / 2) (x - a x✝))) = π * (c x✝¹ * G (s x✝¹ + t / 2) (x - a x✝¹) * (c x✝ * G (s x✝ + t / 2) (x - a x✝))) -/ ring
  --> ⊢ ∑ i, ∑ i_1, c i * c i_1 * (π * G (s i + t / 2 + (s i_1 + t / 2)) (a i - a i_1)) = …
  · congr! 5; /-> x✝¹ : ι;  a✝¹ : x✝¹ ∈ Finset.univ;  x✝ : ι;  a✝ : x✝ ∈ Finset.univ  ⊢ s x✝¹ + t / 2 + (s x✝ + t / 2) = s x✝¹ + s x✝ + t -/ ring
abbrev Cf := Fin 20 → Space
instance : (volume:Measure Cf).IsAddHaarMeasure := Measure.pi.isAddHaarMeasure _
lemma one {p:Fin 20 → Space → ℝ} (h:∀ i,HI (p i) 1) (i) {f:Space → ℝ} {v} (g:HI (fun x=>p i x*f x) v):HI (fun x:Cf=>(∏ j,p j (x j))*f (x i)) v := by
  have H j:HI (fun x=>p j x*if j=i then f x else 1) (if j=i then v else 1) := by
    by_cases e:j=i <;> simp [e,g,h]
  refine HI.co ⟨Integrable.fintype_prod fun j=>(H j).1,integral_fintype_prod_volume_eq_prod (fun j x=>p j x*if j=i then f x else 1)⟩ (fun x=>?_) ?_
  · rw [Finset.prod_mul_distrib]; simp
  · simp only [(H _).2]; simp
lemma two {p:Fin 20 → Space → ℝ} (h:∀ i,HI (p i) 1) {i j} (n:i≠j) {f:Space×Space → ℝ} {v} (g:HI (fun x:Space×Space=>p i x.1*p j x.2*f x) v):HI (fun x:Cf=>(∏ j,p j (x j))*f (x i,x j)) v := by
  obtain ⟨j,rfl⟩:=Fin.exists_succAbove_eq n.symm
  --> j : Fin 19;  n : i ≠ i.succAbove j;  g : HI (fun x => p i x.1 * p (i.succAbove j) x.2 * f x) v
  --> ⊢ HI (fun x => (∏ j, p j (x j)) * f (x i, x (i.succAbove j))) v
  have m1:=volume_preserving_piFinSuccAbove (fun _:Fin 20=>Space) i
  --> m1 : MeasurePreserving (⇑(MeasurableEquiv.piFinSuccAbove (fun x => Space) i)) volume volume
  have m2:=volume_preserving_piFinSuccAbove (fun _:Fin 19=>Space) j
  --> m2 : MeasurePreserving (⇑(MeasurableEquiv.piFinSuccAbove (fun x => Space) j)) volume volume
  let e:Cf≃ᵐ(Space×Space)×(Fin 18 → Space):=((MeasurableEquiv.piFinSuccAbove (fun _=>Space) i).trans ((MeasurableEquiv.refl Space).prodCongr (MeasurableEquiv.piFinSuccAbove (fun _=>Space) j))).trans MeasurableEquiv.prodAssoc.symm
  have m:MeasurePreserving e:=(volume_preserving_prodAssoc.symm _).comp (((MeasurePreserving.id volume).prod m2).comp m1)
  let r k:=p (i.succAbove (j.succAbove k))
  have H:HI (fun z:(Space×Space)×(Fin 18 → Space)=>(p i z.1.1*p (i.succAbove j) z.1.2*f z.1)*∏ k,r k (z.2 k)) v := by
    refine ⟨g.1.mul_prod (Integrable.fintype_prod (f:=r) fun k=>(h _).1),(integral_prod_mul (fun x:Space×Space=>p i x.1*p _ x.2*f x) (fun y:Fin 18 → Space=>∏ k,r k (y k))).trans ?_⟩
    --> ⊢ (∫ (x : Space × Space), p i x.1 * p (i.succAbove j) x.2 * f x ∂volume) * ∫ (y : Fin 18 → Space), ∏ k, r k (y k) ∂volume = v
    rw [g.2,integral_fintype_prod_volume_eq_prod]; /-> ⊢ v * ∏ i, ∫ (x : Space), r i x = v -/ simp [r,(h _).2]
  refine HI.co ⟨m.integrable_comp_of_integrable H.1,(m.integral_comp' (fun z=>p i z.1.1*p (i.succAbove j) z.1.2*f z.1*∏ k,r k (z.2 k)))⟩ (fun x=>?_) H.2
  --> x : Cf  ⊢ ((fun z => p i z.1.1 * p (i.succAbove j) z.1.2 * f z.1 * ∏ k, r k (z.2 k)) ∘ ⇑e) x = …
  rw [Fin.prod_univ_succAbove _ i,Fin.prod_univ_succAbove _ j]
  --> ⊢ … = p i (x i) * (p (i.succAbove j) (x (i.succAbove j)) * ∏ i_1, p (i.succAbove (j.succAbove i_1)) (x (i.succAbove (j.succAbove i_1)))) * f (x i, x (i.succAbove j))
  change p i (x i)*p _ (x (i.succAbove j))*f (x i,x (i.succAbove j))*(∏ k,p (i.succAbove (j.succAbove k)) (x (i.succAbove (j.succAbove k))))=_
  --> ⊢ p i (x i) * … * f (x i, x (i.succAbove j)) * ∏ k, p (i.succAbove (j.succAbove k)) (x (i.succAbove (j.succAbove k))) = p i (x i) * (p (i.succAbove j) (x (i.succAbove j)) * …) * f (x i, x (i.succAbove j))
  ring
def ee (i:Fin 20) (k:Fin 3):Cf := Pi.single i (EuclideanSpace.single k 1)
def D (f:Cf → ℝ) (i k) (x:Cf) := fderiv ℝ f x (ee i k)
abbrev Sm (f:Cf → ℝ) := ContDiff ℝ (⊤:ℕ∞) f
lemma df {f} (h:Sm f):Differentiable ℝ f := h.differentiable (by simp)
lemma Dc {f} (h:Sm f) (i k):Continuous (D f i k) := (h.continuous_fderiv (by simp)).clm_apply continuous_const
lemma Dl {f:Cf → ℝ} (h:Differentiable ℝ f) (i k x):HasDerivAt (fun t:ℝ=>f (x+t•ee i k)) (D f i k x) 0 := (h x).hasFDerivAt.hasLineDerivAt _
def T (f:Cf → ℝ) (x) := ∑ i,∑ k,D f i k x^2/2
lemma Tn (f x):0 ≤ T f x := by unfold T; /-> ⊢ 0 ≤ ∑ i, ∑ k, D f i k x ^ 2 / 2 -/ positivity
lemma Tc {f} (h:Sm f):Continuous (T f) := by have:=Dc h; unfold T; /-> this : ∀ (i : Fin 20) (k : Fin 3), Continuous (D f i k)  ⊢ Continuous fun x => ∑ i, ∑ k, D f i k x ^ 2 / 2 -/ fun_prop
def V := particles.potential
lemma en (f):particles.energy f=∫ x,T f x+V x*f x^2 := by
  have (i:Fin 20):particles.mass i=1 := by fin_cases i <;> rfl
  simp only [Particles.energy,kinetic,this,mul_one]; /-> ⊢ ∫ (x : Fin 20 → Space), ∑ x_1, ∑ x_2, (fderiv ℝ f x) (Pi.single x_1 (EuclideanSpace.single x_2 1)) ^ 2 / 2 + particles.potential x * f x ^ 2 = ∫ (x : Cf), T f x + V x * f x ^ 2 -/ rfl
def Sy (f:Cf → ℝ) := ∀ (s:Equiv.Perm (Fin 20)) x,f (x∘s)=f x
def LB (E:ℝ) := ∀ f,particles.IsState f → E ≤ particles.energy f
lemma ci {f g:Cf → ℝ} (h:HasCompactSupport f) (c:Continuous g) (z:∀ x,f x=0 → (∀ i k,D f i k x=0) → g x=0):Integrable g :=
  c.integrable_of_hasCompactSupport (.intro h fun x n=>z x (image_eq_zero_of_notMem_tsupport n) fun i k=>by simp [D,fderiv_of_notMem_tsupport ℝ n])
lemma var1 {E f} (L:LB E) (h:Sm f) (s:Sy f) (c:HasCompactSupport f) (p:0<∫ x,f x^2):E ≤ (∫ x,f x^2)⁻¹*∫ x,T f x+V x*f x^2 := by
  obtain ⟨a,e⟩:∃ a:ℝ,a^2=(∫ x,f x^2)⁻¹:=⟨_,sq_sqrt (inv_pos.2 p).le⟩
  have m:Sm fun x=>a*f x:=contDiff_const.mul h
  refine (L _ ⟨m,c.mul_left,fun i j _ _ x=>?_,?_⟩).trans_eq ?_
  --> i j : Fin 20;  x✝¹ : i ≠ j
  --> x✝ : ![0, 0, 0, 0, 0, 0, 0, 0, 0, 0, 0, 0, 0, 0, 0, 0, 0, 0, 0, 0] i = ![0, 0, 0, 0, 0, 0, 0, 0, 0, 0, 0, 0, 0, 0, 0, 0, 0, 0, 0, 0] j
  --> x : Fin 20 → Space
  --> ⊢ (fun x => a * f x) (x ∘ ⇑(Equiv.swap i j)) = if ![0, 0, 0, 0, 0, 0, 0, 0, 0, 0, 0, 0, 0, 0, 0, 0, 0, 0, 0, 0] i ∈ [0] then (fun x => a * f x) x else -(fun x => a * f x) x
  · rw [if_pos (by clear *-i; revert i; decide)]; /-> ⊢ (fun x => a * f x) (x ∘ ⇑(Equiv.swap i j)) = (fun x => a * f x) x -/ exact congrArg _ (s _ x)
  --> ⊢ ∫ (x : Fin 20 → Space), (a * f x) ^ 2 = 1
  · simp only [mul_pow,integral_const_mul,e,inv_mul_cancel₀ p.ne']
  --> ⊢ (particles.energy fun x => a * f x) = (∫ (x : Cf), f x ^ 2)⁻¹ * ∫ (x : Cf), T f x + V x * f x ^ 2
  have d i k x:=(Dl (df m) i k x).unique ((Dl (df h) i k x).const_mul a)
  --> d : ∀ (i : Fin 20) (k : Fin 3) (x : Cf), D (fun x => a * f x) i k x = a * D f i k x
  rw [en,←e,←integral_const_mul]; congr 1; ext x
  --> x : Cf  ⊢ T (fun x => a * f x) x + V x * (a * f x) ^ 2 = a ^ 2 * (T f x + V x * f x ^ 2)
  simp only [T,d,mul_pow,mul_div_assoc,←Finset.mul_sum]; /-> ⊢ a ^ 2 * ∑ i, ∑ i_1, D f i i_1 x ^ 2 / 2 + V x * (a ^ 2 * f x ^ 2) = a ^ 2 * (∑ i, ∑ k, D f i k x ^ 2 / 2 + V x * f x ^ 2) -/ ring
lemma var2 {E f} (L:LB E) (h:Sm f) (s:Sy f) (p:0<∫ x,f x^2) (it:Integrable (T f)) (iv:Integrable fun x=>V x*f x^2):E ≤ (∫ x,f x^2)⁻¹*∫ x,T f x+V x*f x^2 := by
  obtain ⟨c,cs,cc,cy,c0,cb⟩:∃ c,Sm c ∧ HasCompactSupport c ∧ Sy c ∧ c 0=1 ∧ ∀ x,c x^2 ≤ 1 := by
    let b:ContDiffBump (0:Space):=⟨1,2,one_pos,one_lt_two⟩
    refine ⟨fun x=>∏ i,b (x i),contDiff_prod fun i _=>b.contDiff.comp (by fun_prop),?_,fun s x=>Equiv.prod_comp s fun i=>b (x i),Finset.prod_eq_one fun _ _=>b.one_of_mem_closedBall (by simp [b]),fun x=>pow_le_one₀ (Finset.prod_nonneg fun _ _=>b.nonneg) (Finset.prod_le_one (fun _ _=>b.nonneg) fun _ _=>b.le_one)⟩
    --> ⊢ HasCompactSupport fun x => ∏ i, ↑b (x i)
    refine .intro (isCompact_univ_pi fun _=>b.hasCompactSupport) fun x n=>?_
    --> x : Cf;  n : x ∉ univ.pi fun x => tsupport ↑b  ⊢ ∏ i, ↑b (x i) = 0
    obtain ⟨i,n⟩:=not_forall.1 (mt mem_univ_pi.2 n)
    --> i : Fin 20;  n : x i ∉ tsupport ↑b
    exact Finset.prod_eq_zero (Finset.mem_univ i) (image_eq_zero_of_notMem_tsupport n)
  have i2:=Integrable.of_integral_ne_zero p.ne'
  --> i2 : Integrable (fun a => f a ^ 2) volume
  have c1:=cs.continuous
  --> c1 : Continuous c
  have c2:=Dc cs
  --> c2 : ∀ (i : Fin 20) (k : Fin 3), Continuous (D c i k)
  obtain ⟨B,hB⟩:=(Tc cs).bounded_above_of_compact_support (.intro cc fun x n=>by simp [T,D,fderiv_of_notMem_tsupport ℝ n])
  --> B : ℝ;  hB : ∀ (x : Cf), ‖T c x‖ ≤ B
  let g (t:ℝ) x:=c (t•x)*f x
  have gs t:Sm (g t):=(cs.comp (by fun_prop)).mul h
  have d t i k x:D (g t) i k x=t*D c i k (t•x)*f x+c (t•x)*D f i k x := by
    have H:HasFDerivAt (g t) _ x:=((df cs (t•x)).hasFDerivAt.comp x ((hasFDerivAt_id x).const_smul t)).mul (df h x).hasFDerivAt
    --> H : HasFDerivAt (g t) ((c ∘ HSMul.hSMul t) x • fderiv ℝ f x + f x • fderiv ℝ c (t • x) ∘SL (t • ContinuousLinearMap.id ℝ Cf)) x
    simp [D,H.fderiv]; /-> ⊢ c (t • x) * (fderiv ℝ f x) (ee i k) + f x * (t * (fderiv ℝ c (t • x)) (ee i k)) = t * (fderiv ℝ c (t • x)) (ee i k) * f x + c (t • x) * (fderiv ℝ f x) (ee i k) -/ ring
  have b2 t x:g t x^2 ≤ f x^2 := by simp only [g,mul_pow]; /-> ⊢ c (t • x) ^ 2 * f x ^ 2 ≤ f x ^ 2 -/ exact mul_le_of_le_one_left (sq_nonneg _) (cb _)
  have A:Continuous fun t=>∫ x,g t x^2 := continuous_of_dominated (fun t=>((gs t).continuous.pow 2).aestronglyMeasurable) (fun t=>.of_forall fun x=>by simpa using b2 t x) i2 (.of_forall fun x=>by unfold g; /-> x : Cf  ⊢ Continuous fun x_1 => (c (x_1 • x) * f x) ^ 2 -/ fun_prop)
  have C:ContinuousAt (fun t=>∫ x,T (g t) x+V x*g t x^2) 0 := by
    refine continuousAt_of_dominated (bound:=fun x=>2*B*f x^2+2*T f x+‖V x*f x^2‖) (.of_forall fun t=>(Tc (gs t)).aestronglyMeasurable.add ?_) ?_ (((i2.const_mul _).add (it.const_mul _)).add iv.norm) (.of_forall fun x=>Continuous.continuousAt (by simp only [T,d]; unfold g; /-> x : Cf  ⊢ Continuous fun x_1 => ∑ x_2, ∑ x_3, (x_1 * D c x_2 x_3 (x_1 • x) * f x + c (x_1 • x) * D f x_2 x_3 x) ^ 2 / 2 + V x * (c (x_1 • x) * f x) ^ 2 -/ fun_prop))
    --> t : ℝ  ⊢ AEStronglyMeasurable (fun x => V x * g t x ^ 2) volume
    · exact (iv.1.mul (show Continuous fun x:Cf=>c (t•x)^2 by fun_prop).aestronglyMeasurable).congr (.of_forall fun x=>by simp only [g,Pi.mul_apply]; /-> x : Fin 20 → Space  ⊢ V x * f x ^ 2 * c (t • x) ^ 2 = V x * (c (t • x) * f x) ^ 2 -/ ring)
    --> ⊢ ∀ᶠ (x : ℝ) in 𝓝 0, ∀ᵐ (a : Cf), ‖T (g x) a + V a * g x a ^ 2‖ ≤ 2 * B * f a ^ 2 + 2 * T f a + ‖V a * f a ^ 2‖
    filter_upwards [Icc_mem_nhds (show (-1:ℝ)<0 by simp) one_pos] with t ht
    --> t : ℝ;  ht : t ∈ Icc (-1) 1
    --> ⊢ ∀ᵐ (a : Cf), ‖T (g t) a + V a * g t a ^ 2‖ ≤ 2 * B * f a ^ 2 + 2 * T f a + ‖V a * f a ^ 2‖
    refine .of_forall fun x=>(norm_add_le _ _).trans (add_le_add ?_ ?_)
    --> x : Cf  ⊢ ‖T (g t) x‖ ≤ 2 * B * f x ^ 2 + 2 * T f x
    · have t2:t^2 ≤ 1 := by nlinarith [ht.1,ht.2]
      have:T (g t) x ≤ 2*f x^2*T c (t•x)+2*T f x := by
        simp only [T,Finset.mul_sum,←Finset.sum_add_distrib,d]
        --> ⊢ ∑ x_1, ∑ x_2, (t * D c x_1 x_2 (t • x) * f x + c (t • x) * D f x_1 x_2 x) ^ 2 / 2 ≤ ∑ x_1, ∑ x_2, (2 * f x ^ 2 * (D c x_1 x_2 (t • x) ^ 2 / 2) + 2 * (D f x_1 x_2 x ^ 2 / 2))
        gcongr with i _ k _
        --> i : Fin 20;  a✝¹ : i ∈ Finset.univ;  k : Fin 3;  a✝ : k ∈ Finset.univ
        --> ⊢ (t * D c i k (t • x) * f x + c (t • x) * D f i k x) ^ 2 / 2 ≤ 2 * f x ^ 2 * (D c i k (t • x) ^ 2 / 2) + 2 * (D f i k x ^ 2 / 2)
        nlinarith [sq_nonneg (t*D c i k (t•x)*f x-c (t•x)*D f i k x),mul_le_of_le_one_left (sq_nonneg (D c i k (t•x)*f x)) t2,mul_le_of_le_one_left (sq_nonneg (D f i k x)) (cb (t•x))]
      rw [norm_of_nonneg (Tn _ _)]
      --> ⊢ T (g t) x ≤ 2 * B * f x ^ 2 + 2 * T f x
      nlinarith [(le_norm_self _).trans (hB (t•x)),sq_nonneg (f x)]
    --> x : Cf  ⊢ ‖V x * g t x ^ 2‖ ≤ ‖V x * f x ^ 2‖
    · rw [norm_mul,norm_mul]; gcongr 1; /-> ⊢ ‖g t x ^ 2‖ ≤ ‖f x ^ 2‖ -/ simpa using b2 t x
  have g0:g 0=f := by simp [g,c0]
  rw [←g0] at p ⊢
  --> p : 0 < ∫ (x : Cf), g 0 x ^ 2
  --> ⊢ E ≤ (∫ (x : Cf), g 0 x ^ 2)⁻¹ * ∫ (x : Cf), T (g 0) x + V x * g 0 x ^ 2
  refine ge_of_tendsto (x:=𝓝[≠] (0:ℝ)) ((((A.tendsto 0).inv₀ p.ne').mul C).mono_left nhdsWithin_le_nhds) ?_
  --> ⊢ ∀ᶠ (c : ℝ) in 𝓝[≠] 0, E ≤ (∫ (x : Cf), g c x ^ 2)⁻¹ * ∫ (x : Cf), T (g c) x + V x * g c x ^ 2
  filter_upwards [self_mem_nhdsWithin,nhdsWithin_le_nhds ((A.tendsto 0).eventually (lt_mem_nhds p))] with t n q
  --> t : ℝ;  n : t ∈ {0}ᶜ;  q : 0 < ∫ (x : Cf), g t x ^ 2
  --> ⊢ E ≤ (∫ (x : Cf), g t x ^ 2)⁻¹ * ∫ (x : Cf), T (g t) x + V x * g t x ^ 2
  exact var1 L (gs t) (fun σ x=>congrArg₂ (·*·) (cy σ (t•x)) (s σ x)) (cc.comp_smul n).mul_right q
lemma var3 {E f a b} (L:LB E) (h:Sm f) (p:∀ x,0<f x) (n:HI (fun x=>f x^2) 1) (it:HI (T f) a) (iv:HI (fun x=>V x*f x^2) b) (sv:Sy V):E ≤ a+b := by
  obtain ⟨inst⟩:=nonempty_fintype (Equiv.Perm (Fin 20))
  --> inst : Fintype (Equiv.Perm (Fin 20))
  let N:ℝ:=Fintype.card (Equiv.Perm (Fin 20))
  have Np:0<N:=Nat.cast_pos.2 Fintype.card_pos
  have av {g:Cf → ℝ} {v} (H:HI g v):HI (fun x:Cf=>∑ s:Equiv.Perm (Fin 20),g (x∘s)) (N*v) := by
    refine (HI.su (a:=fun _=>v) fun s=>?_).co (fun _=>rfl) (by simp [N])
    --> s : Equiv.Perm (Fin 20)  ⊢ HI (fun x => g (x ∘ ⇑s)) v
    have m:=(volume_measurePreserving_piCongrLeft (fun _:Fin 20=>Space) s).symm
    --> m : MeasurePreserving (⇑(MeasurableEquiv.piCongrLeft (fun x => Space) s).symm) volume volume
    exact ⟨m.integrable_comp_of_integrable H.1,(m.integral_comp' g).trans H.2⟩
  let P (x:Cf):=∑ s:Equiv.Perm (Fin 20),f (x∘s)^2
  have Pp x:0<P x:=Finset.sum_pos (fun _ _=>pow_pos (p _) 2) Finset.univ_nonempty
  let g x:=√(P x)
  have g2 x:g x^2=P x:=sq_sqrt (Pp x).le
  have gs:Sm g:=ContDiff.sqrt (ContDiff.sum fun s _=>(h.comp (contDiff_pi.2 fun i=>contDiff_apply ℝ Space (s i))).pow 2) fun x=>(Pp x).ne'
  have d i k x:D g i k x^2 ≤ ∑ s:Equiv.Perm (Fin 20),D f (s.symm i) k (x∘s)^2 := by
    have e (s:Equiv.Perm (Fin 20)) (t:ℝ):(x+t•ee i k)∘s=x∘s+t•ee (s.symm i) k := by
      funext j; /-> j : Fin 20  ⊢ ((x + t • ee i k) ∘ ⇑s) j = (x ∘ ⇑s + t • ee ((Equiv.symm s) i) k) j -/ simp [ee,Pi.single_apply,Equiv.eq_symm_apply]
    have H:HasDerivAt (fun t:ℝ=>P (x+t•ee i k)) (2*∑ s:Equiv.Perm (Fin 20),f (x∘s)*D f (s.symm i) k (x∘s)) 0 := by
      simp only [P,e,Finset.mul_sum]
      --> ⊢ HasDerivAt (fun t => ∑ x_1, f (x ∘ ⇑x_1 + t • ee ((Equiv.symm x_1) i) k) ^ 2) (∑ i_1, 2 * (f (x ∘ ⇑i_1) * D f ((Equiv.symm i_1) i) k (x ∘ ⇑i_1))) 0
      exact .fun_sum fun s _=>((Dl (df h) _ k _).fun_pow 2).congr_deriv (by simp [mul_assoc])
    rw [(Dl (df gs) i k x).unique (H.sqrt (Pp _).ne'),mul_div_mul_left _ _ two_ne_zero,zero_smul,add_zero,div_pow,sq_sqrt (Pp x).le,div_le_iff₀' (Pp x)]
    --> ⊢ (∑ s, f (x ∘ ⇑s) * D f ((Equiv.symm s) i) k (x ∘ ⇑s)) ^ 2 ≤ P x * ∑ s, D f ((Equiv.symm s) i) k (x ∘ ⇑s) ^ 2
    exact Finset.sum_mul_sq_le_sq_mul_sq _ _ _
  have t x:T g x ≤ ∑ s:Equiv.Perm (Fin 20),T f (x∘s) := by
    have e (s:Equiv.Perm (Fin 20)):T f (x∘s)=∑ i,∑ k,D f (s.symm i) k (x∘s)^2/2:=(Equiv.sum_comp s.symm _).symm
    simp only [e]; rw [Finset.sum_comm]; refine Finset.sum_le_sum fun i _=>?_
    --> i : Fin 20;  x✝ : i ∈ Finset.univ
    --> ⊢ ∑ k, D g i k x ^ 2 / 2 ≤ ∑ x_1, ∑ k, D f ((Equiv.symm x_1) i) k (x ∘ ⇑x_1) ^ 2 / 2
    rw [Finset.sum_comm]; refine Finset.sum_le_sum fun k _=>?_
    --> k : Fin 3;  x✝ : k ∈ Finset.univ
    --> ⊢ D g i k x ^ 2 / 2 ≤ ∑ x_1, D f ((Equiv.symm x_1) i) k (x ∘ ⇑x_1) ^ 2 / 2
    rw [←Finset.sum_div]; /-> ⊢ D g i k x ^ 2 / 2 ≤ (∑ i_1, D f ((Equiv.symm i_1) i) k (x ∘ ⇑i_1) ^ 2) / 2 -/ linarith [d i k x]
  have I:Integrable (T g):=(av it).1.mono' (Tc gs).aestronglyMeasurable (.of_forall fun x=>by rw [norm_of_nonneg (Tn _ _)]; /-> x : Cf  ⊢ T g x ≤ ∑ s, T f (x ∘ ⇑s) -/ exact t x)
  have J:HI (fun x=>V x*g x^2) (N*b):=(av iv).co (fun x=>by simp only [g2,P,sv _ x,Finset.mul_sum]) rfl
  have M:HI (fun x=>g x^2) N:=(av n).co (fun x=>(g2 x).symm) (mul_one _)
  have:=var2 L gs (fun s x=>congrArg sqrt (Equiv.sum_comp (Equiv.mulLeft s) fun s=>f (x∘s)^2)) (by rwa [M.2]) I J.1
  --> this : E ≤ (∫ (x : Cf), g x ^ 2)⁻¹ * ∫ (x : Cf), T g x + V x * g x ^ 2
  rw [M.2,((hi I).add J).2,le_inv_mul_iff₀ Np] at this
  --> this : N * E ≤ (∫ (x : Cf), T g x) + N * b
  have q:=(hi I).le (av it) t
  --> q : ∫ (x : Cf), T g x ≤ N * a
  exact le_of_mul_le_mul_left (by linarith) Np
lemma dn (i k) (x:Cf) (a:Space):HasDerivAt (fun t:ℝ=>‖(x+t•ee i k) i-a‖^2) (2*(x i-a) k) 0 := by
  have:=((((hasDerivAt_id (0:ℝ)).smul_const (EuclideanSpace.single k (1:ℝ))).const_add (x i)).sub_const a).norm_sq
  --> this : HasDerivAt (fun x_1 => ‖x i + id x_1 • EuclideanSpace.single k 1 - a‖ ^ 2) (2 * inner ℝ (x i + id 0 • EuclideanSpace.single k 1 - a) (1 • EuclideanSpace.single k 1)) 0
  simpa [ee,EuclideanSpace.inner_single_right] using this
def Tb (f:Cf → ℝ) (i) (a:Space) (R:ℝ) := {x:Cf|‖x i-a‖<R}.indicator fun x=>∑ k,D f i k x^2
lemma Tbi {f} (h:Sm f) (c:HasCompactSupport f) (i a R):Integrable (Tb f i a R) :=
  (ci c (by have:=Dc h; fun_prop) (by intro x _ z; simp [z])).indicator (measurableSet_lt (by fun_prop) measurable_const)
def WW (p q:ℝ → ℝ) (r s:ℝ) := (q s-p s^2)*(r/s)^2+p s*(3-(r/s)^2)/s
lemma fld1 {f} (h:Sm f) (c:HasCompactSupport f) (i a) {R e:ℝ} {p q:ℝ → ℝ} (d:∀ r,HasDerivAt p (q r) r) (qc:Continuous q) (z:∀ r,R ≤ r → p r=0) (ep:0<e):
    ∫ x,WW p q ‖x i-a‖ √(‖x i-a‖^2+e)*f x^2 ≤ ∫ x,Tb f i a R x := by
  let s (x:Cf):=√(‖x i-a‖^2+e)
  have sp x:s x≠0 := by positivity
  have sd:Differentiable ℝ s:=(((show Differentiable ℝ fun x:Cf=>x i-a by fun_prop).norm_sq ℝ).add_const e).sqrt fun x=>by positivity
  have ds k x:HasDerivAt (fun t:ℝ=>s (x+t•ee i k)) (2*(x i-a) k/(2*s x)) 0 := (((dn i k x a).add_const e).sqrt (by positivity)).congr_deriv (by simp [s])
  have sl (x:Cf):‖x i-a‖ ≤ s x:=le_sqrt_of_sq_le (by linarith)
  change ∫ x,WW p q ‖x i-a‖ (s x)*f x^2 ≤ _
  --> ⊢ ∫ (x : Cf), WW p q ‖x i - a‖ (s x) * f x ^ 2 ≤ ∫ (x : Cf), Tb f i a R x
  clear_value s
  have sc:=sd.continuous
  --> sc : Continuous s
  have p1:Differentiable ℝ p:=fun r=>(d r).differentiableAt
  have pc:=p1.continuous
  --> pc : Continuous p
  have fc:=h.continuous
  --> fc : Continuous f
  have fd:=df h
  --> fd : Differentiable ℝ f
  have dc:=Dc h
  --> dc : ∀ (i : Fin 20) (k : Fin 3), Continuous (D f i k)
  let u k (x:Cf):=p (s x)/s x*(x i k-a k)*f x^2
  let v k (x:Cf):=((q (s x)-p (s x)/s x)/s x/s x*(x i k-a k)^2+p (s x)/s x)*f x^2+2*(p (s x)/s x*(x i k-a k)*f x)*D f i k x
  have ud k:Differentiable ℝ (u k) := by simp only [u,div_eq_mul_inv]; /-> ⊢ Differentiable ℝ fun x => p (s x) * (s x)⁻¹ * ((x i).ofLp k - a.ofLp k) * f x ^ 2 -/ fun_prop (disch:=exact sp)
  have uv k x:fderiv ℝ (u k) x (ee i k)=v k x := by
    have l:HasDerivAt (fun t:ℝ=>(x+t•ee i k) i k-a k) 1 0 := by simpa [ee] using (hasDerivAt_id' (0:ℝ)).const_add (x i k)
    refine ((Dl (ud k) i k x).unique (((((d _).comp 0 (ds k x)).div (ds k x) (sp _)).mul l).mul ((Dl fd i k x).fun_pow 2))).trans ?_
    have:=sp x
    --> this : s x ≠ 0  ⊢ (long)
    simp [v]; field_simp
  have H k:HI (v k) 0 := by
    have I:Integrable (v k):=ci c (by unfold v; fun_prop (disch:=exact sp)) (by intro x z _; /-> x : Cf;  z : f x = 0;  a✝ : ∀ (i : Fin 20) (k : Fin 3), D f i k x = 0  ⊢ v k x = 0 -/ simp [v,z])
    have J:Integrable (u k):=ci c (ud k).continuous (by intro x z _; /-> x : Cf;  z : f x = 0;  a✝ : ∀ (i : Fin 20) (k : Fin 3), D f i k x = 0  ⊢ u k x = 0 -/ simp [u,z])
    have:=integral_mul_fderiv_eq_neg_fderiv_mul_of_integrable (μ:=volume) (f:=fun _:Cf=>(1:ℝ)) (g:=u k) (v:=ee i k) (by simp) (by simpa [uv] using I) (by simpa using J) (by simp) (fun x _=>ud k x)
    --> this : ∫ (x : Cf), 1 * (fderiv ℝ (u k) x) (ee i k) = -∫ (x : Cf), (fderiv ℝ (fun x => 1) x) (ee i k) * u k x
    exact ⟨I,by simpa [uv] using this⟩
  refine ((hi (ci c (by unfold WW; fun_prop (disch:=exact sp)) (by intro x z _; simp [z]))).le ((hi (Tbi h c i a R)).add (HI.su H)) fun x=>?_).trans (by simp)
  --> x : Cf  ⊢ WW p q ‖x i - a‖ (s x) * f x ^ 2 ≤ Tb f i a R x + ∑ i, v i x
  have E:WW p q ‖x i-a‖ (s x)*f x^2=∑ k,v k x+∑ k,D f i k x^2-∑ k,(D f i k x+p (s x)/s x*(x i k-a k)*f x)^2 := by
    simp only [WW,div_pow,ns,v,Fin.sum_univ_three,PiLp.sub_apply]; ring
  rw [E]; simp only [Tb,indicator_apply,mem_setOf_eq]; split_ifs with g
  --> g : ‖x i - a‖ < R
  --> ⊢ ∑ k, v k x + ∑ k, D f i k x ^ 2 - ∑ x_1, (D f i x_1 x + p (s x) / s x * ((x i).ofLp x_1 - a.ofLp x_1) * f x) ^ 2 ≤ ∑ k, D f i k x ^ 2 + ∑ k, v k x
  · rw [add_comm]; /-> ⊢ ∑ k, D f i k x ^ 2 + ∑ k, v k x - … ≤ ∑ k, D f i k x ^ 2 + ∑ k, v k x -/ exact sub_le_self _ (by positivity)
  --> g : ¬‖x i - a‖ < R
  --> ⊢ ∑ k, v k x + ∑ k, D f i k x ^ 2 - ∑ x_1, (D f i x_1 x + p (s x) / s x * ((x i).ofLp x_1 - a.ofLp x_1) * f x) ^ 2 ≤ 0 + ∑ k, v k x
  · simp [z _ ((not_lt.1 g).trans (sl x))]
lemma an (i:Fin 20) (a:Space):∀ᵐ x:Cf,0<‖x i-a‖ := (Measure.ae_eval_ne (fun _=>volume) i a).mono fun x h=>norm_pos_iff.2 (sub_ne_zero.2 h)
lemma fld {f} (h:Sm f) (c:HasCompactSupport f) (i a) {R:ℝ} {p q:ℝ → ℝ} (d:∀ r,HasDerivAt p (q r) r) (qc:Continuous q) (z:∀ r,R ≤ r → p r=0 ∧ q r=0) (I:Integrable fun x:Cf=>1/‖x i-a‖*f x^2):
    ∃ v,0 ≤ v ∧ HI (fun x=>Tb f i a R x-WW p q ‖x i-a‖ ‖x i-a‖*f x^2) v := by
  have pc:Continuous p:=continuous_iff_continuousAt.2 fun r=>(d r).continuousAt
  have fc:=h.continuous
  --> fc : Continuous f
  have bd (g:ℝ → ℝ) (gc:Continuous g) (z:∀ r,R ≤ r → g r=0):∃ B,∀ r,0 ≤ r → |g r| ≤ B := by
    obtain ⟨B,b⟩:=(isCompact_Icc (a:=0) (b:=R)).exists_bound_of_continuousOn gc.continuousOn
    --> B : ℝ;  b : ∀ x ∈ Icc 0 R, ‖g x‖ ≤ B
    exact ⟨max B 0,fun r h=>(le_total r R).elim (fun k=>le_max_of_le_left (b r ⟨h,k⟩)) fun k=>by simp [z r k]⟩
  obtain ⟨A,hA⟩:=bd (fun r=>q r-p r^2) (by fun_prop) fun r h=>by simp [z r h]
  --> A : ℝ;  hA : ∀ (r : ℝ), 0 ≤ r → |q r - p r ^ 2| ≤ A
  obtain ⟨B,hB⟩:=bd p pc fun r h=>(z r h).1
  --> B : ℝ;  hB : ∀ (r : ℝ), 0 ≤ r → |p r| ≤ B
  have A0:0 ≤ A:=(abs_nonneg _).trans (hA 0 le_rfl)
  have B0:0 ≤ B:=(abs_nonneg _).trans (hB 0 le_rfl)
  have b (r s y:ℝ) (h:0<r) (k:r ≤ s):‖WW p q r s*y^2‖ ≤ A*y^2+B*3*(1/r*y^2) := by
    have s0:=h.trans_le k
    --> s0 : 0 < s
    have t:(r/s)^2 ≤ 1:=pow_le_one₀ (by positivity) ((div_le_one s0).2 k)
    have t1:|(r/s)^2| ≤ 1:=by rwa [abs_sq]
    have t2:|3-(r/s)^2| ≤ 3:=abs_le.2 ⟨by linarith,by linarith [sq_nonneg (r/s)]⟩
    have a1:=hA s s0.le
    --> a1 : |q s - p s ^ 2| ≤ A
    have b1:=hB s s0.le
    --> b1 : |p s| ≤ B
    have:|WW p q r s| ≤ A*1+B*3/r := by
      refine (abs_add_le _ _).trans ?_
      --> ⊢ |(q s - p s ^ 2) * (r / s) ^ 2| + |p s * (3 - (r / s) ^ 2) / s| ≤ A * 1 + B * 3 / r
      rw [abs_mul,abs_div,abs_mul,abs_of_pos s0]; /-> ⊢ |q s - p s ^ 2| * |(r / s) ^ 2| + |p s| * |3 - (r / s) ^ 2| / s ≤ A * 1 + B * 3 / r -/ gcongr
    rw [norm_eq_abs,abs_mul,abs_sq]
    --> ⊢ |WW p q r s| * y ^ 2 ≤ A * y ^ 2 + B * 3 * (1 / r * y ^ 2)
    exact (mul_le_mul_of_nonneg_right this (sq_nonneg y)).trans_eq (by ring)
  have J:=((ci (g:=fun x=>f x^2) c (by fun_prop) (by intro x z _; simp [z])).const_mul A).add (I.const_mul (B*3))
  --> J : Integrable ((fun x => A * f x ^ 2) + fun x => B * 3 * (1 / ‖x i - a‖ * f x ^ 2)) volume
  have W:Integrable fun x:Cf=>WW p q ‖x i-a‖ ‖x i-a‖*f x^2:=J.mono' (Measurable.aestronglyMeasurable (by unfold WW; fun_prop)) ((an i a).mono fun x h=>b _ _ _ h le_rfl)
  refine ⟨_,sub_nonneg.2 ?_,(hi (Tbi h c i a R)).sub (hi W)⟩
  --> ⊢ ∫ (x : Cf), WW p q ‖x i - a‖ ‖x i - a‖ * f x ^ 2 ≤ ∫ (x : Cf), Tb f i a R x
  have ev:∀ᶠ e:ℝ in 𝓝[>] 0,0<e:=self_mem_nhdsWithin
  refine le_of_tendsto ?_ (ev.mono fun e ep=>fld1 h c i a d qc (fun r h=>(z r h).1) ep)
  --> ⊢ Tendsto (fun e => ∫ (x : Cf), WW p q ‖x i - a‖ √(‖x i - a‖ ^ 2 + e) * f x ^ 2) (𝓝[>] 0) (𝓝 (∫ (x : Cf), …))
  refine tendsto_integral_filter_of_dominated_convergence _ (.of_forall fun e=>Measurable.aestronglyMeasurable (by unfold WW; fun_prop)) (ev.mono fun e ep=>(an i a).mono fun x h=>b _ _ _ h (le_sqrt_of_sq_le (by linarith))) J ((an i a).mono fun x h=>?_)
  --> x : Cf;  h : 0 < ‖x i - a‖
  --> ⊢ Tendsto (fun n => WW p q ‖x i - a‖ √(‖x i - a‖ ^ 2 + n) * f x ^ 2) (𝓝[>] 0) (𝓝 (WW p q ‖x i - a‖ ‖x i - a‖ * f x ^ 2))
  have C:ContinuousAt (WW p q ‖x i-a‖) ‖x i-a‖ := by unfold WW; /-> ⊢ ContinuousAt (fun s => (q s - p s ^ 2) * (‖x i - a‖ / s) ^ 2 + p s * (3 - (‖x i - a‖ / s) ^ 2) / s) ‖x i - a‖ -/ fun_prop (disch:=exact h.ne')
  exact ((C.tendsto.comp ((show Continuous fun e:ℝ=>√(‖x i-a‖^2+e) by fun_prop).tendsto' 0 _ (by simp))).mul_const _).mono_left nhdsWithin_le_nhds
namespace Numerics
def P (a:ℕ):Space := !₂[X a,Y a,0]
lemma dP (a b):‖P a-P b‖=d a b := by
  unfold d; split_ifs with h
  · simp [h]
  · simp [EuclideanSpace.norm_eq,P,Fin.sum_univ_three]
lemma Ve (x):V x=∑ i,(∑ j∈Finset.Iio i,1/‖x i-x j‖-∑ b:Fin 5,Z b*(1/‖x i-P b‖))+nr := by
  have n:nuclei=[(Z 0,P 0),(Z 1,P 1),(Z 2,P 2),(Z 3,P 3),(Z 4,P 4)] := by simp [nuclei,Z,P,X,Y]
  have c:(![-1,-1,-1,-1,-1,-1,-1,-1,-1,-1,-1,-1,-1,-1,-1,-1,-1,-1,-1,-1]:Fin 20 → ℝ)=fun _=> -1 := by ext i; /-> i : Fin (Nat.succ 19)  ⊢ ![-1, -1, -1, -1, -1, -1, -1, -1, -1, -1, -1, -1, -1, -1, -1, -1, -1, -1, -1, -1] i = -1 -/ fin_cases i <;> rfl
  --> c : ![-1, -1, -1, -1, -1, -1, -1, -1, -1, -1, -1, -1, -1, -1, -1, -1, -1, -1, -1, -1] = fun x => -1
  simp only [V,particles,moving,c,n]
  --> ⊢ ∑ x_1, (∑ x_2 < x_1, -1 * -1 / ‖x x_1 - x x_2‖ + (List.map (fun n => -1 * n.1 / ‖x x_1 - n.2‖) [(Z 0, P 0), (Z 1, P 1), (Z 2, P 2), (Z 3, P 3), (Z 4, P 4)]).sum) + nuclearRepulsion [(Z 0, P 0), (Z 1, P 1), (Z 2, P 2), (Z 3, P 3), (Z 4, P 4)] = …
  refine congrArg₂ _ (Finset.sum_congr rfl fun i _=>?_) ?_
  --> i : Fin 20;  x✝ : i ∈ Finset.univ
  --> ⊢ ∑ x_1 < i, -1 * -1 / ‖x i - x x_1‖ + (List.map (fun n => -1 * n.1 / ‖x i - n.2‖) …).sum = ∑ j < i, 1 / ‖x i - x j‖ - ∑ b, Z ↑b * (1 / ‖x i - P ↑b‖)
  · simp [Fin.sum_univ_five]; /-> ⊢ ∑ x_1 < i, ‖x i - x x_1‖⁻¹ + (-Z 0 / ‖x i - P 0‖ + (-Z 1 / ‖x i - P 1‖ + (-Z 2 / ‖x i - P 2‖ + (-Z 3 / ‖x i - P 3‖ + -Z 4 / ‖x i - P 4‖)))) = ∑ x_1 < i, ‖x i - x x_1‖⁻¹ - (Z 0 * ‖x i - P 0‖⁻¹ + Z 1 * ‖x i - P 1‖⁻¹ + Z 2 * ‖x i - P 2‖⁻¹ + Z 3 * ‖x i - P 3‖⁻¹ + Z 4 * ‖x i - P 4‖⁻¹) -/ ring
  --> ⊢ nuclearRepulsion [(Z 0, P 0), (Z 1, P 1), (Z 2, P 2), (Z 3, P 3), (Z 4, P 4)] = nr
  · simp [nuclearRepulsion,nr,Finset.sum_range_succ,dP]; /-> ⊢ Z 0 * Z 1 / d 0 1 + (Z 0 * Z 2 / d 0 2 + (Z 0 * Z 3 / d 0 3 + Z 0 * Z 4 / d 0 4)) + (Z 1 * Z 2 / d 1 2 + (Z 1 * Z 3 / d 1 3 + Z 1 * Z 4 / d 1 4) + (Z 2 * Z 3 / d 2 3 + Z 2 * Z 4 / d 2 4 + Z 3 * Z 4 / d 3 4)) = Z 0 * Z 1 / d 0 1 + (Z 0 * Z 2 / d 0 2 + Z 1 * Z 2 / d 1 2) + (Z 0 * Z 3 / d 0 3 + Z 1 * Z 3 / d 1 3 + Z 2 * Z 3 / d 2 3) + (Z 0 * Z 4 / d 0 4 + Z 1 * Z 4 / d 1 4 + Z 2 * Z 4 / d 2 4 + Z 3 * Z 4 / d 3 4) -/ ring
lemma tri (f:Fin 20 → Fin 20 → ℝ) (h:∀ i j,f i j=f j i):∑ i,∑ j∈Finset.Iio i,f i j=(∑ i,∑ j,f i j-∑ i,f i i)/2 := …  -- left out, as it's proved elsewhere
lemma Vs:Sy V := by
  intro s x
  --> s : Equiv.Perm (Fin 20);  x : Fin 20 → Space  ⊢ V (x ∘ ⇑s) = V x
  have t (x:Cf):=tri (fun i j=>1/‖x i-x j‖) fun i j=>by rw [norm_sub_rev]
  --> t : ∀ (x : Cf), ∑ i, ∑ j < i, 1 / ‖x i - x j‖ = (∑ i, ∑ j, 1 / ‖x i - x j‖ - ∑ i, 1 / ‖x i - x i‖) / 2
  simp only [Ve,Finset.sum_sub_distrib,t,sub_self]
  --> ⊢ (∑ i, ∑ j, 1 / ‖(x ∘ ⇑s) i - (x ∘ ⇑s) j‖ - ∑ x, 1 / ‖0‖) / 2 - ∑ x_1, ∑ b, Z ↑b * (1 / ‖(x ∘ ⇑s) x_1 - P ↑b‖) + nr = (∑ i, ∑ j, 1 / ‖x i - x j‖ - ∑ x, 1 / ‖0‖) / 2 - ∑ x_1, ∑ b, Z ↑b * (1 / ‖x x_1 - P ↑b‖) + nr
  congr 2
  --> ⊢ (∑ i, ∑ j, 1 / ‖(x ∘ ⇑s) i - (x ∘ ⇑s) j‖ - ∑ x, 1 / ‖0‖) / 2 = (∑ i, ∑ j, 1 / ‖x i - x j‖ - ∑ x, 1 / ‖0‖) / 2
  · congr 2; /-> ⊢ ∑ i, ∑ j, 1 / ‖(x ∘ ⇑s) i - (x ∘ ⇑s) j‖ = ∑ i, ∑ j, 1 / ‖x i - x j‖ -/ exact Fintype.sum_equiv s _ _ fun i=>Fintype.sum_equiv s _ _ fun j=>rfl
  --> ⊢ ∑ x_1, ∑ b, Z ↑b * (1 / ‖(x ∘ ⇑s) x_1 - P ↑b‖) = ∑ x_1, ∑ b, Z ↑b * (1 / ‖x x_1 - P ↑b‖)
  · exact Fintype.sum_equiv s _ _ fun j=>rfl
lemma Gd (s:ℝ) (a y:Space) (k:Fin 3):HasDerivAt (fun t:ℝ=>G s (y+t•EuclideanSpace.single k 1-a)) (-2/s*(y-a) k*G s (y-a)) 0 := by
  have:=((dn 0 k (fun _=>y) a).fun_neg.div_const s).exp.div_const ((√π*√s)^3)
  --> this : HasDerivAt (fun x => rexp (-‖((fun x => y) + x • ee 0 k) 0 - a‖ ^ 2 / s) / (√π * √s) ^ 3) (rexp (-‖((fun x => y) + 0 • ee 0 k) 0 - a‖ ^ 2 / s) * (-(2 * (y - a).ofLp k) / s) / (√π * √s) ^ 3) 0
  simp only [ee,Pi.add_apply,Pi.smul_apply,Pi.single_eq_same] at this
  --> this : HasDerivAt (fun x => rexp (-‖y + x • EuclideanSpace.single k 1 - a‖ ^ 2 / s) / (√π * √s) ^ 3) (rexp (-‖y + 0 • EuclideanSpace.single k 1 - a‖ ^ 2 / s) * (-(2 * (y - a).ofLp k) / s) / (√π * √s) ^ 3) 0
  exact this.congr_deriv (by simp [G]; /-> ⊢ rexp (-‖y - a‖ ^ 2 / s) * (-(2 * (y.ofLp k - a.ofLp k)) / s) / (√π * √s) ^ 3 = -2 / s * (y.ofLp k - a.ofLp k) * (rexp (-‖y - a‖ ^ 2 / s) / (√π * √s) ^ 3) -/ ring)
lemma mom {s:ℝ} (h:0<s) (a):HI (fun x=>‖x-a‖^2*G s (x-a)) (3/2*s) := by
  suffices e:∫ x,‖x-a‖^2*G s (x-a)=3/2*s from ⟨.of_integral_ne_zero (by rw [e]; positivity),e⟩
  have m (n:ℕ):∫ x:Space,‖x‖^n*G s x=3*volume.real (Metric.ball (0:Space) 1)*(s^(((n:ℝ)+2+1)/2)*(1/2)*Gamma ((n+2+1)/2))/(√π*√s)^3 := by
    have:=integral_rpow_mul_exp_neg_mul_rpow (p:=2) (q:=(n+2:ℕ)) two_pos (lt_of_lt_of_le (by simp) (Nat.cast_nonneg _)) (inv_pos.2 h)
    --> this : ∫ (x : ℝ) in Ioi 0, x ^ ↑(n + 2) * rexp (-s⁻¹ * x ^ 2) = s⁻¹ ^ (-(↑(n + 2) + 1) / 2) * (1 / 2) * Gamma ((↑(n + 2) + 1) / 2)
    simp only [rpow_natCast,rpow_two] at this
    --> this : ∫ (x : ℝ) in Ioi 0, x ^ (n + 2) * rexp (-s⁻¹ * x ^ 2) = …
    refine (integral_fun_norm_addHaar (volume:Measure Space) fun r=>r^n*(exp (-r^2/s)/(√π*√s)^3)).trans ?_
    --> ⊢ Module.finrank ℝ Space • volume.real (Metric.ball 0 1) • ∫ (y : ℝ) in Ioi 0, y ^ (Module.finrank ℝ Space - 1) • (y ^ n * (rexp (-y ^ 2 / s) / (√π * √s) ^ 3)) = …
    have e (r:ℝ):r^(3-1)*(r^n*(exp (-r^2/s)/(√π*√s)^3))=r^(n+2)*exp (-s⁻¹*r^2)/(√π*√s)^3 := by ring_nf
    simp only [finrank_euclideanSpace_fin,smul_eq_mul,e,integral_div,this]
    --> ⊢ 3 • (volume.real (Metric.ball 0 1) * (s⁻¹ ^ (-(↑(n + 2) + 1) / 2) * (1 / 2) * Gamma ((↑(n + 2) + 1) / 2) / (√π * √s) ^ 3)) = …
    rw [neg_div,rpow_neg (by positivity),inv_rpow h.le,inv_inv]; push_cast; /-> ⊢ 3 • (volume.real (Metric.ball 0 1) * (s ^ ((↑n + 2 + 1) / 2) * (1 / 2) * Gamma ((↑n + 2 + 1) / 2) / (√π * √s) ^ 3)) = … -/ ring
  have z:=m 0
  --> z : ∫ (x : Space), ‖x‖ ^ 0 * G s x = 3 * volume.real (Metric.ball 0 1) * (s ^ ((↑0 + 2 + 1) / 2) * (1 / 2) * Gamma ((↑0 + 2 + 1) / 2)) / (√π * √s) ^ 3
  have g:=G1 h 0
  --> g : ∫ (x : Space), G s (x - 0) = 1
  simp only [sub_zero] at g
  --> g : ∫ (x : Space), G s x = 1
  simp only [pow_zero,one_mul,g] at z
  --> z : 1 = 3 * volume.real (Metric.ball 0 1) * (s ^ ((↑0 + 2 + 1) / 2) * (1 / 2) * Gamma ((↑0 + 2 + 1) / 2)) / (√π * √s) ^ 3
  rw [integral_sub_right_eq_self (fun x=>‖x‖^2*G s x),m,show (((2:ℕ):ℝ)+2+1)/2=((0:ℕ)+2+1)/2+1 by norm_num,Gamma_add_one (by norm_num),rpow_add_one h.ne']
  --> ⊢ 3 * volume.real (Metric.ball 0 1) * (s ^ ((↑0 + 2 + 1) / 2) * s * (1 / 2) * ((↑0 + 2 + 1) / 2 * Gamma ((↑0 + 2 + 1) / 2))) / (√π * √s) ^ 3 = 3 / 2 * s
  linear_combination (-3/2*s)*z
def ph (i:Fin 20) (x:Space) := (∑ k:Fin 12,C i k*G (u i k) (x-P (A i)))/√(nm i)
def pg (i:Fin 20) (x:Space) := (∑ k:Fin 12,C i k*(-2/u i k)*G (u i k) (x-P (A i)))/√(nm i)
def Ps (x:Cf) := ∏ i,ph i (x i)
lemma phs (i):ContDiff ℝ (⊤:ℕ∞) (ph i) := (ContDiff.sum fun k _=>contDiff_const.mul ((((contDiff_id.sub contDiff_const).norm_sq ℝ).neg.div_const _).exp.div_const _)).div_const _
lemma Pss:Sm Ps := contDiff_prod fun i _=>(phs i).comp (by fun_prop)
section
variable (H:∀ (i:Fin 20) (k:Fin 12),0<u i k ∧ 0<C i k)
include H
lemma vp (i:Fin 20) (k l:Fin 12):0<v i k l ∧ 0<q i k l := by
  obtain ⟨_,_⟩:=H i k; obtain ⟨_,_⟩:=H i l; unfold v q; /-> left✝¹ : 0 < u ↑i ↑k;  right✝¹ : 0 < C ↑i ↑k;  left✝ : 0 < u ↑i ↑l;  right✝ : 0 < C ↑i ↑l  ⊢ 0 < u ↑i ↑k * u ↑i ↑l / (u ↑i ↑k + u ↑i ↑l) ∧ 0 < C ↑i ↑k * C ↑i ↑l / (√π * √(u ↑i ↑k + u ↑i ↑l)) ^ 3 -/ constructor <;> positivity
lemma np (i:Fin 20):0<nm i := by
  simp only [nm,Finset.sum_range]
  --> ⊢ 0 < ∑ i_1, ∑ i_2, q ↑i ↑i_1 ↑i_2
  exact Finset.sum_pos (fun k _=>Finset.sum_pos (fun l _=>(vp H i k l).2) (by simp)) (by simp)
lemma pp (i x):0<ph i x := div_pos (Finset.sum_pos (fun k _=>mul_pos (H i k).2 (Gp (H i k).1 _)) (by simp)) (sqrt_pos.2 (np H i))
lemma QG (i:Fin 20) (k l:Fin 12) (x a):Q i k l*G (v i k l) (x-a)=C i k*G (u i k) (x-a)*(C i l*G (u i l) (x-a))/nm i := by
  rw [mul_mul_mul_comm,GG (H i k).1 (H i l).1]; simp [Q,q,v,G]; /-> ⊢ C ↑i ↑k * C ↑i ↑l / (√π * √(u ↑i ↑k + u ↑i ↑l)) ^ 3 / nm ↑i * (rexp (-‖x - a‖ ^ 2 / (u ↑i ↑k * u ↑i ↑l / (u ↑i ↑k + u ↑i ↑l))) / (√π * √(u ↑i ↑k * u ↑i ↑l / (u ↑i ↑k + u ↑i ↑l))) ^ 3) = C ↑i ↑k * C ↑i ↑l * (((√π * √(u ↑i ↑k + u ↑i ↑l)) ^ 3)⁻¹ * (rexp (-‖x - a‖ ^ 2 / (u ↑i ↑k * u ↑i ↑l / (u ↑i ↑k + u ↑i ↑l))) / (√π * √(u ↑i ↑k * u ↑i ↑l / (u ↑i ↑k + u ↑i ↑l))) ^ 3)) / nm ↑i -/ ring
lemma p2 (i x):ph i x^2=∑ k:Fin 12,∑ l:Fin 12,Q i k l*G (v i k l) (x-P (A i)) := by
  rw [ph,div_pow,sq_sqrt (np H i).le,sq,Finset.sum_mul_sum]; /-> ⊢ (∑ i_1, ∑ j, C ↑i ↑i_1 * G (u ↑i ↑i_1) (x - P (A ↑i)) * (C ↑i ↑j * G (u ↑i ↑j) (x - P (A ↑i)))) / nm ↑i = … -/ simp only [QG H,Finset.sum_div]
lemma pI (i:Fin 20) {f:Space → ℝ} {z:Fin 12 → Fin 12 → ℝ} (h:∀ k l:Fin 12,HI (fun x=>G (v i k l) (x-P (A i))*f x) (z k l)):HI (fun x=>ph i x^2*f x) (∑ k:Fin 12,∑ l:Fin 12,Q i k l*z k l) :=
  (HI.su fun k=>HI.su fun l=>(h k l).mul (Q i k l)).co (fun x=>by simp only [p2 H,Finset.sum_mul,mul_assoc]) rfl
lemma p1 (i):HI (fun x=>ph i x^2) 1 := by
  refine (pI H i (f:=fun _=>1) (z:=fun _ _=>1) fun k l=>?_).co (by simp) ?_
  --> k l : Fin 12  ⊢ HI (fun x => G (v ↑i ↑k ↑l) (x - P (A ↑i)) * 1) 1
  · simp only [mul_one]; /-> ⊢ HI (fun x => G (v ↑i ↑k ↑l) (x - P (A ↑i))) 1 -/ exact ⟨Gi (vp H i k l).1 _,G1 (vp H i k l).1 _⟩
  --> ⊢ ∑ k, ∑ l, Q ↑i ↑k ↑l * 1 = 1
  · simp only [mul_one,Q,←Finset.sum_div]; rw [div_eq_one_iff_eq (np H i).ne']; /-> ⊢ ∑ i_1, ∑ i_2, q ↑i ↑i_1 ↑i_2 = nm ↑i -/ simp only [nm,Finset.sum_range]
lemma pV (i) {s} (h:0 ≤ s) (b):HI (fun x=>ph i x^2*kk s (x-P b)) (VV i s b) :=
  (pI H i fun k l=>Gk (vp H i k l).1 h _ _).co (fun _=>rfl) (by simp only [VV,dP,Finset.sum_range])
lemma PV (i:Fin 20) (b):HI (fun x=>Ps x^2*(1/‖x i-P b‖)) (VV i 0 b) := by
  simpa only [k0,Ps,Finset.prod_pow] using one (p1 H) i (pV H i le_rfl b)
lemma P1:HI (fun x=>Ps x^2) 1 := by
  simpa only [Ps,Finset.prod_pow,mul_one] using one (p1 H) 0 (f:=fun _=>1) (v:=1) (by simpa using p1 H 0)
lemma PJ {i j:Fin 20} (n:i≠j):HI (fun x=>Ps x^2*(1/‖x i-x j‖)) (JJ i j) := by
  have a (x:Space):HI (fun y=>ph i x^2*ph j y^2*(1/‖x-y‖)) _:=((pI H j fun k l=>Gk (vp H j k l).1 le_rfl _ x).mul (ph i x^2)).co (fun y=>by rw [k0,norm_sub_rev,mul_assoc]) rfl
  --> a : ∀ (x : Space), HI (fun y => ph i x ^ 2 * ph j y ^ 2 * (1 / ‖x - y‖)) (ph i x ^ 2 * ∑ k, ∑ l, Q ↑j ↑k ↑l * K (v ↑j ↑k ↑l + 0) ‖P (A ↑j) - x‖)
  have b:HI (fun x=>∫ y,ph i x^2*ph j y^2*(1/‖x-y‖)) (JJ i j) := by
    refine (HI.su fun k=>HI.su fun l=>(pV H i (vp H j k l).1.le (A j)).mul (Q j k l)).co (fun x=>?_) (by simp only [JJ,Finset.sum_range])
    --> x : Space  ⊢ ∑ i_1, ∑ i_2, Q ↑j ↑i_1 ↑i_2 * (ph i x ^ 2 * kk (v ↑j ↑i_1 ↑i_2) (x - P (A ↑j))) = …
    rw [(a x).2]; simp only [Finset.mul_sum]; congr! 2 with k _ l
    --> k : Fin 12;  a✝¹ : k ∈ Finset.univ;  l : Fin 12;  a✝ : l ∈ Finset.univ
    --> ⊢ Q ↑j ↑k ↑l * (ph i x ^ 2 * kk (v ↑j ↑k ↑l) (x - P (A ↑j))) = ph i x ^ 2 * (Q ↑j ↑k ↑l * K (v ↑j ↑k ↑l + 0) ‖P (A ↑j) - x‖)
    rw [kK (vp H j k l).1,norm_sub_rev,add_zero]; /-> ⊢ Q ↑j ↑k ↑l * (ph i x ^ 2 * K (v ↑j ↑k ↑l) ‖P (A ↑j) - x‖) = ph i x ^ 2 * (Q ↑j ↑k ↑l * K (v ↑j ↑k ↑l) ‖P (A ↑j) - x‖) -/ ring
  have c i:=(phs i).continuous
  --> c : ∀ (i : Fin 20), Continuous (ph i)
  have I:Integrable (fun x:Space×Space=>ph i x.1^2*ph j x.2^2*(1/‖x.1-x.2‖)) (volume.prod volume):=(integrable_prod_iff (Measurable.aestronglyMeasurable (by fun_prop))).2 ⟨.of_forall fun x=>(a x).1,by simpa using b.1⟩
  simpa only [Ps,Finset.prod_pow] using two (p1 H) n (f:=fun x=>1/‖x.1-x.2‖) ⟨I,(integral_prod _ I).trans b.2⟩
lemma PW:HI (fun x=>Ps x^2*V x) (UB-∑ i:Fin 20,3/2*TT i) := by
  refine ((HI.su fun i:Fin 20=>(HI.sum (Finset.Iio i) fun j h=>PJ H (Finset.mem_Iio.1 h).ne').sub (HI.su fun b:Fin 5=>(PV H i b).mul (Z b))).add ((P1 H).mul nr)).co (fun x=>?_) ?_
  --> x : Cf
  --> ⊢ ∑ i, (∑ i_1 < i, Ps x ^ 2 * (1 / ‖x i - x i_1‖) - ∑ i_1, Z ↑i_1 * (Ps x ^ 2 * (1 / ‖x i - P ↑i_1‖))) + nr * Ps x ^ 2 = Ps x ^ 2 * V x
  · simp only [Ve,mul_add,mul_sub,Finset.mul_sum,mul_left_comm (Ps x^2),mul_comm nr]
  --> ⊢ ∑ i, (∑ i_1 < i, JJ ↑i ↑i_1 - ∑ i_1, Z ↑i_1 * VV (↑i) 0 ↑i_1) + nr * 1 = UB - ∑ i, 3 / 2 * TT ↑i
  · simp only [UB,Finset.sum_range,add_sub_cancel_left,Fin.val_fin_lt,mul_one]; /-> ⊢ … + nr = ∑ x, ((∑ x_1, if x_1 < x then JJ ↑x ↑x_1 else 0) - ∑ i, Z ↑i * VV (↑x) 0 ↑i) + nr -/ simp only [←Finset.sum_filter,Finset.filter_gt_eq_Iio]
lemma PT (i:Fin 20):HI (fun x=>∑ k,D Ps i k x^2/2) (3/2*TT i) := by
  have a:HI (fun x=>ph i x^2*(‖x-P (A i)‖^2*(pg i x/ph i x)^2/2)) (3/2*TT i) := by
    refine (HI.su fun k=>HI.su fun l=>(mom (vp H i k l).1 (P (A i))).mul (Q i k l*(2/u i k/u i l))).co (fun x=>?_) ?_
    --> x : Space
    --> ⊢ ∑ i_1, ∑ i_2, Q ↑i ↑i_1 ↑i_2 * (2 / u ↑i ↑i_1 / u ↑i ↑i_2) * (‖x - P (A ↑i)‖ ^ 2 * G (v ↑i ↑i_1 ↑i_2) (x - P (A ↑i))) = …
    · trans ‖x-P (A i)‖^2/2*pg i x^2
      --> ⊢ … = ‖x - P (A ↑i)‖ ^ 2 / 2 * pg i x ^ 2
      · rw [pg,div_pow,sq_sqrt (np H i).le,sq (Finset.sum _ _),Finset.sum_mul_sum]; simp only [Finset.sum_div,Finset.mul_sum]; congr! 2 with k _ l
        --> k : Fin 12;  a✝¹ : k ∈ Finset.univ;  l : Fin 12;  a✝ : l ∈ Finset.univ
        --> ⊢ Q ↑i ↑k ↑l * (2 / u ↑i ↑k / u ↑i ↑l) * (‖x - P (A ↑i)‖ ^ 2 * G (v ↑i ↑k ↑l) (x - P (A ↑i))) = ‖x - P (A ↑i)‖ ^ 2 / 2 * (C ↑i ↑k * (-2 / u ↑i ↑k) * G (u ↑i ↑k) (x - P (A ↑i)) * (C ↑i ↑l * (-2 / u ↑i ↑l) * G (u ↑i ↑l) (x - P (A ↑i))) / nm ↑i)
        linear_combination (2/u i k/u i l)*‖x-P (A i)‖^2*QG H i k l x (P (A i))
      --> ⊢ ‖x - P (A ↑i)‖ ^ 2 / 2 * pg i x ^ 2 = ph i x ^ 2 * (‖x - P (A ↑i)‖ ^ 2 * (pg i x / ph i x) ^ 2 / 2)
      · have:=pp H i x; /-> this : 0 < ph i x -/ field_simp
    --> ⊢ ∑ i_1, ∑ i_2, Q ↑i ↑i_1 ↑i_2 * (2 / u ↑i ↑i_1 / u ↑i ↑i_2) * (3 / 2 * v ↑i ↑i_1 ↑i_2) = 3 / 2 * TT ↑i
    · simp only [TT,Finset.sum_range,Finset.mul_sum,v]; congr! 2 with k _ l; have:=(H i k).1; have:=(H i l).1; /-> k : Fin 12;  a✝¹ : k ∈ Finset.univ;  l : Fin 12;  a✝ : l ∈ Finset.univ;  this✝ : 0 < u ↑i ↑k;  this : 0 < u ↑i ↑l  ⊢ Q ↑i ↑k ↑l * (2 / u ↑i ↑k / u ↑i ↑l) * (3 / 2 * (u ↑i ↑k * u ↑i ↑l / (u ↑i ↑k + u ↑i ↑l))) = 3 / 2 * (Q ↑i ↑k ↑l * (2 / (u ↑i ↑k + u ↑i ↑l))) -/ field_simp
  refine (one (p1 H) i a).co (fun x=>?_) rfl
  --> x : Cf
  --> ⊢ (∏ j, ph j (x j) ^ 2) * (‖x i - P (A ↑i)‖ ^ 2 * (pg i (x i) / ph i (x i)) ^ 2 / 2) = ∑ k, D Ps i k x ^ 2 / 2
  have n:=(pp H i (x i)).ne'
  --> n : ph i (x i) ≠ 0
  have d k:D Ps i k x=Ps x/ph i (x i)*((x i-P (A i)) k*pg i (x i)) := by
    have e (t:ℝ):Ps (x+t•ee i k)=Ps x/ph i (x i)*ph i (x i+t•EuclideanSpace.single k 1) := by
      simp only [Ps,Fin.prod_univ_succAbove _ i]; simp [ee]; /-> ⊢ … * ∏ x_1, ph (i.succAbove x_1) (x (i.succAbove x_1)) = (ph i (x i) * ∏ x_1, ph (i.succAbove x_1) (x (i.succAbove x_1))) / ph i (x i) * ph i (x i + t • EuclideanSpace.single k 1) -/ field_simp
    refine (Dl (df Pss) i k x).unique ?_
    --> ⊢ HasDerivAt (fun t => Ps (x + t • ee i k)) (Ps x / ph i (x i) * ((x i - P (A ↑i)).ofLp k * pg i (x i))) 0
    simp only [e]
    --> ⊢ HasDerivAt (fun t => Ps x / ph i (x i) * ph i (x i + t • EuclideanSpace.single k 1)) … 0
    refine .const_mul _ (((HasDerivAt.fun_sum fun (l:Fin 12) _=>(Gd (u i l) _ _ k).const_mul (C i l)).div_const _).congr_deriv ?_)
    --> ⊢ (∑ i_1, C ↑i ↑i_1 * (-2 / u ↑i ↑i_1 * (x i - P (A ↑i)).ofLp k * G (u ↑i ↑i_1) (x i - P (A ↑i)))) / √(nm ↑i) = (x i - P (A ↑i)).ofLp k * pg i (x i)
    simp only [pg,Finset.sum_div,Finset.mul_sum]; congr! 1; /-> x✝ : Fin 12;  a✝ : x✝ ∈ Finset.univ  ⊢ C ↑i ↑x✝ * (-2 / u ↑i ↑x✝ * (x i - P (A ↑i)).ofLp k * G (u ↑i ↑x✝) (x i - P (A ↑i))) / √(nm ↑i) = (x i - P (A ↑i)).ofLp k * (C ↑i ↑x✝ * (-2 / u ↑i ↑x✝) * G (u ↑i ↑x✝) (x i - P (A ↑i)) / √(nm ↑i)) -/ ring
  simp only [d,ns,Fin.sum_univ_three,Finset.prod_pow]; unfold Ps; /-> ⊢ (∏ x_1, ph x_1 (x x_1)) ^ 2 * (((x i - P (A ↑i)).ofLp 0 ^ 2 + (x i - P (A ↑i)).ofLp 1 ^ 2 + (x i - P (A ↑i)).ofLp 2 ^ 2) * (pg i (x i) / ph i (x i)) ^ 2 / 2) = ((∏ i, ph i (x i)) / ph i (x i) * ((x i - P (A ↑i)).ofLp 0 * pg i (x i))) ^ 2 / 2 + ((∏ i, ph i (x i)) / ph i (x i) * ((x i - P (A ↑i)).ofLp 1 * pg i (x i))) ^ 2 / 2 + ((∏ i, ph i (x i)) / ph i (x i) * ((x i - P (A ↑i)).ofLp 2 * pg i (x i))) ^ 2 / 2 -/ ring
lemma Pp (x):0<Ps x := Finset.prod_pos fun i _=>pp H i _
lemma upper {z} (L:LB z):z ≤ UB := by
  simpa using var3 L Pss (Pp H) (P1 H) (HI.su (PT H)) ((PW H).co (fun x=>mul_comm _ _) rfl) Vs
lemma loc {f g:Cf → ℝ} (h:Sm f) (c:HasCompactSupport f) (I:Integrable fun x=>Ps x^2*g x):Integrable fun x=>g x*f x^2 := by
  have C:Continuous fun x=>(f x/Ps x)^2:=(h.continuous.div Pss.continuous fun x=>(Pp H x).ne').pow 2
  obtain ⟨B,b⟩:=C.bounded_above_of_compact_support (.intro c fun x n=>by simp [image_eq_zero_of_notMem_tsupport n])
  --> B : ℝ;  b : ∀ (x : Cf), ‖(f x / Ps x) ^ 2‖ ≤ B
  exact (I.bdd_mul C.aestronglyMeasurable (.of_forall b)).congr (.of_forall fun x=>by have:=Pp H x; dsimp only; /-> x : Cf;  this : 0 < Ps x  ⊢ (f x / Ps x) ^ 2 * (Ps x ^ 2 * g x) = g x * f x ^ 2 -/ field_simp)
end
lemma enc (c:ℝ) (g:ℝ → ℝ) {l r h:ℝ} (a:g h ≤ g r) (b:g r ≤ g l):c*g (if 0 ≤ c then h else l) ≤ c*g (if 0 ≤ c then r else r) ∧ c*g (if 0 ≤ c then r else r) ≤ c*g (if 0 ≤ c then l else h) := by
  split_ifs <;> constructor <;> nlinarith
lemma ple (a s) {l r h:ℝ} (z:0 ≤ l) (p:l ≤ r) (q:r ≤ h):pl a s l h ≤ pl a s r r := Finset.sum_le_sum fun k _=>(enc _ (K _) (Km _ (z.trans p) q) (Km _ z p)).1
def W (a) (r:ℝ) := WW (fun r=>fl a r r) (fun r=> -2*gl a r r) r r
lemma owl {a s z l r h} (l0:0 ≤ l) (p:l<r) (q:r ≤ h) (H:0 ≤ own a s z l h):z ≤ pl a s r r-Z a/r+W a r/2 := by
  have r0:=l0.trans_lt p
  --> r0 : 0 < r
  replace p:=p.le
  --> p : l ≤ r
  have e k:=enc (F a k) (fun r=>max (t a k-r) 0^2) (l:=l) (r:=r) (h:=h) (by gcongr) (by gcongr)
  --> e : ∀ (k : ℕ), F a k * max (t a k - if 0 ≤ F a k then h else l) 0 ^ 2 ≤ F a k * max (t a k - if 0 ≤ F a k then r else r) 0 ^ 2 ∧ F a k * max (t a k - if 0 ≤ F a k then r else r) 0 ^ 2 ≤ F a k * max (t a k - if 0 ≤ F a k then l else h) 0 ^ 2
  have f1:fl a l h ≤ fl a r r:=Finset.sum_le_sum fun k _=>(e k).1
  have f2:fl a r r ≤ fl a h l:=Finset.sum_le_sum fun k _=>(e k).2
  have g:gl a r r ≤ gl a h l:=Finset.sum_le_sum fun k _=>(enc (F a k) (fun r=>max (t a k-r) 0) (l:=l) (r:=r) (h:=h) (by gcongr) (by gcongr)).2
  have f3:fl a r r^2 ≤ max (fl a l h^2) (fl a h l^2) := (le_total 0 (fl a r r)).elim (fun _=>le_max_of_le_right (by nlinarith)) fun _=>le_max_of_le_left (by nlinarith)
  have m (y:ℝ):min (y*l) (y*h) ≤ y*r := (le_total 0 y).elim (fun _=>min_le_of_left_le (by nlinarith)) fun _=>min_le_of_right_le (by nlinarith)
  have b:=H.trans (add_le_add le_rfl (m _))
  --> b : 0 ≤ fl a l h - Z a + (pl a s l h - gl a h l - max (fl a l h ^ 2) (fl a h l ^ 2) / 2 - z) * r
  have c:=ple a s l0 p q
  --> c : pl a s l h ≤ pl a s r r
  simp only [W,WW,div_self r0.ne']; field_simp
  --> ⊢ z * r * 2 ≤ (pl a s r r * r - Z a) * 2 + (r * (-(2 * gl a r r) - fl a r r ^ 2) + fl a r r * (3 - 1))
  nlinarith [mul_le_mul_of_nonneg_left c r0.le,mul_le_mul_of_nonneg_left g r0.le,mul_le_mul_of_nonneg_left f3 r0.le]
lemma fd (a r):HasDerivAt (fun r=>fl a r r) (-2*gl a r r) r := by
  have m (y:ℝ):HasDerivAt (fun y:ℝ=>max y 0^2) (2*max y 0) y := by
    refine hasDerivAt_of_hasDerivAt_of_ne' (x:=0) (g:=fun y:ℝ=>2*max y 0) (fun y n=>?_) (by fun_prop) (by fun_prop) y
    --> n : y ≠ 0
    rcases n.lt_or_gt with h|h
    --> h : y < 0
    · exact ((hasDerivAt_const y (0:ℝ)).congr_deriv (by simp [h.le])).congr_of_eventuallyEq ((gt_mem_nhds h).mono fun z h=>by simp [h.le])
    --> h : 0 < y
    · exact ((hasDerivAt_pow 2 y).congr_deriv (by simp [h.le])).congr_of_eventuallyEq ((lt_mem_nhds h).mono fun z h=>by simp [h.le])
  simp only [fl,gl,ite_self,Finset.mul_sum]
  --> ⊢ HasDerivAt (fun r => ∑ x ∈ Finset.range 16, F a x * max (t a x - r) 0 ^ 2) (∑ i ∈ Finset.range 16, -2 * (F a i * max (t a i - r) 0)) r
  exact .fun_sum fun k _=>(((m _).comp r ((hasDerivAt_id' r).const_sub (t a k))).const_mul (F a k)).congr_deriv (by ring)
lemma cov (g:ℕ → ℝ) {r} (n) (a:g 0<r) (b:r ≤ g n):∃ j<n,g j<r ∧ r ≤ g (j+1) := by
  induction n with
  | zero=>linarith
  | succ n ih=>
    rcases lt_or_ge (g n) r with h|h
    · exact ⟨n,by omega,h,b⟩
    · obtain ⟨j,p,q⟩:=ih h; exact ⟨j,by omega,q⟩
lemma cov2 (g:ℕ → ℝ) {r} (n) (a:g 0 ≤ r) (b:r ≤ g (n+1)):∃ j<n+1,g j ≤ r ∧ r ≤ g (j+1) := by
  rcases le_or_gt r (g 1) with h|h
  · exact ⟨0,by omega,a,h⟩
  · obtain ⟨j,p,q,s⟩:=cov (fun j=>g (j+1)) n h b; exact ⟨j+1,by omega,q.le,s⟩
lemma tr (a b) (x:Space):d a b ≤ ‖x-P a‖+‖x-P b‖ := by simpa only [dist_eq_norm,dP] using dist_triangle_left (P a) (P b) x
section
variable (H:Facts)
include H
lemma fz (a:Fin 5) (r) (h:R a ≤ r):fl a r r=0 ∧ -2*gl a r r=0 := by
  have (k:Fin 16):max (t a k-r) 0=0:=max_eq_right (by linarith [H.2.1 a a.2 k k.2])
  simp [fl,gl,Finset.sum_range,this]
lemma pt (x:Space) (n:∀ a:Fin 5,0<‖x-P a‖):∃ s,0<s ∧ E+K (s+s) 0/2 ≤ ∑ a:Fin 5,(pl a s ‖x-P a‖ ‖x-P a‖-Z a/‖x-P a‖+W a ‖x-P a‖/2) := by
  have wz (a:Fin 5) r (h:R a ≤ r):W a r=0 := by simp only [W,WW,fz H a r h]; /-> ⊢ (0 - 0 ^ 2) * (r / r) ^ 2 + 0 * (3 - (r / r) ^ 2) / r = 0 -/ simp
  obtain ⟨h1,-,h3,h4,h5,h6,h7,h8,-⟩:=H
  --> h1 : ∀ a < 5, ∀ k < 10, 0 < w a k;  h3 : ∀ a < 5, ∀ b < 5, a = b ∨ R a + R b ≤ d a b
  --> h4 : ∀ a < 5, e a 0 = 0 ∧ 0 < R a ∧ 1000 + R a ≤ e a 400
  --> h5 : ∀ a < 5, ∀ m < 400, 0 < S a m ∧ 0 ≤ e a m ∧ e a m ≤ e a (m + 1) ∧ E + K (S a m + S a m) 0 / 2 ≤ ∑ b ∈ Finset.range 5, o a m b
  --> h6 : ∀ a < 5, ∀ m < 400, ∀ j < 2000, 0 ≤ own a (S a m) (o a m a) (grid (e a m) (e a (m + 1)) 2000 j) (grid (e a m) (e a (m + 1)) 2000 (j + 1))
  --> h7 : ∀ a < 5, ∀ m < 400, ∀ b < 5, a = b ∨ ∀ j < 2000, 0 < gr a m b j ∧ o a m b ≤ oth b (S a m) (gr a m b j) (gr a m b (j + 1))
  --> h8 : E + K 200 0 / 2 ≤ ∑ a ∈ Finset.range 5, (∑ k ∈ Finset.range 10, min (c a k) 0 * K (100 + w a k) 1000 - Z a / 1000)
  obtain ⟨a,ha⟩:=Finite.exists_min fun a:Fin 5=>‖x-P a‖-R a
  --> a : Fin 5;  ha : ∀ (x_1 : Fin 5), ‖x - P ↑a‖ - R ↑a ≤ ‖x - P ↑x_1‖ - R ↑x_1
  obtain ⟨e0,-,e1⟩:=h4 a a.2
  --> e0 : e (↑a) 0 = 0;  e1 : 1000 + R ↑a ≤ e (↑a) 400
  rcases le_total ‖x-P a‖ (e a 400) with h|h
  --> h : ‖x - P ↑a‖ ≤ e (↑a) 400
  · obtain ⟨m,hm,p,q⟩:=cov (e a) 400 (e0.trans_lt (n a)) h
    --> m : ℕ;  hm : m < 400;  p : e (↑a) m < ‖x - P ↑a‖;  q : ‖x - P ↑a‖ ≤ e (↑a) (m + 1)
    obtain ⟨s0,m0,m1,b⟩:=h5 a a.2 m hm
    --> s0 : 0 < S (↑a) m;  m0 : 0 ≤ e (↑a) m;  m1 : e (↑a) m ≤ e (↑a) (m + 1)
    --> b : E + K (S (↑a) m + S (↑a) m) 0 / 2 ≤ ∑ b ∈ Finset.range 5, o (↑a) m b
    refine ⟨_,s0,b.trans ?_⟩
    --> ⊢ ∑ b ∈ Finset.range 5, o (↑a) m b ≤ ∑ a_1, (pl (↑a_1) (S (↑a) m) ‖x - P ↑a_1‖ ‖x - P ↑a_1‖ - Z ↑a_1 / ‖x - P ↑a_1‖ + W ↑a_1 ‖x - P ↑a_1‖ / 2)
    rw [Finset.sum_range]; refine Finset.sum_le_sum fun b _=>?_
    --> b : Fin 5;  x✝ : b ∈ Finset.univ
    --> ⊢ o (↑a) m ↑b ≤ pl (↑b) (S (↑a) m) ‖x - P ↑b‖ ‖x - P ↑b‖ - Z ↑b / ‖x - P ↑b‖ + W ↑b ‖x - P ↑b‖ / 2
    by_cases ab:a.1=b.1
    --> ab : ↑a = ↑b
    · rw [←ab]
      --> ⊢ o (↑a) m ↑a ≤ pl (↑a) (S (↑a) m) ‖x - P ↑a‖ ‖x - P ↑a‖ - Z ↑a / ‖x - P ↑a‖ + W ↑a ‖x - P ↑a‖ / 2
      obtain ⟨j,hj,p,q⟩:=cov (grid (e a m) (e a (m+1)) 2000) (r:=‖x-P a‖) 2000 (by simpa [grid] using p) (by simpa [grid] using q)
      --> j : ℕ;  hj : j < 2000;  p : grid (e (↑a) m) (e (↑a) (m + 1)) 2000 j < ‖x - P ↑a‖
      --> q : ‖x - P ↑a‖ ≤ grid (e (↑a) m) (e (↑a) (m + 1)) 2000 (j + 1)
      exact owl (by have:=sub_nonneg.2 m1; unfold grid; positivity) p q (h6 a a.2 m hm j hj)
    --> ab : ¬↑a = ↑b
    · have t1:=tr a b x
      --> t1 : d ↑a ↑b ≤ ‖x - P ↑a‖ + ‖x - P ↑b‖
      have t2:=norm_sub_le_norm_sub_add_norm_sub x (P a) (P b)
      --> t2 : ‖x - P ↑b‖ ≤ ‖x - P ↑a‖ + ‖P ↑a - P ↑b‖
      rw [dP] at t2
      --> t2 : ‖x - P ↑b‖ ≤ ‖x - P ↑a‖ + d ↑a ↑b
      have t3:=ha b
      --> t3 : ‖x - P ↑a‖ - R ↑a ≤ ‖x - P ↑b‖ - R ↑b
      rw [wz b _ (by linarith [(h3 a a.2 b b.2).resolve_left ab])]
      --> ⊢ o (↑a) m ↑b ≤ pl (↑b) (S (↑a) m) ‖x - P ↑b‖ ‖x - P ↑b‖ - Z ↑b / ‖x - P ↑b‖ + 0 / 2
      obtain ⟨j,hj,p,q⟩:=cov2 (gr a m b) (r:=‖x-P b‖) 1999 (by simp [gr,grid,lo]; constructor <;> linarith) (by simp [gr,grid]; /-> ⊢ ‖x - P ↑b‖ ≤ d ↑a ↑b + e (↑a) (m + 1) -/ linarith)
      --> j : ℕ;  hj : j < 1999 + 1;  p : gr (↑a) m (↑b) j ≤ ‖x - P ↑b‖
      --> q : ‖x - P ↑b‖ ≤ gr (↑a) m (↑b) (j + 1)
      obtain ⟨g0,g⟩:=(h7 a a.2 m hm b b.2).resolve_left ab j hj
      --> g0 : 0 < gr (↑a) m (↑b) j
      --> g : o (↑a) m ↑b ≤ oth (↑b) (S (↑a) m) (gr (↑a) m (↑b) j) (gr (↑a) m (↑b) (j + 1))
      unfold oth at g
      --> g : o (↑a) m ↑b ≤ pl (↑b) (S (↑a) m) (gr (↑a) m (↑b) j) (gr (↑a) m (↑b) (j + 1)) - Z ↑b / gr (↑a) m (↑b) j
      linarith [ple b (S a m) g0.le p q,div_le_div_of_nonneg_left (show 0 ≤ Z b from Nat.cast_nonneg _) g0 p]
  --> h : e (↑a) 400 ≤ ‖x - P ↑a‖
  · refine ⟨100,by simp,?_⟩
    --> ⊢ E + K (100 + 100) 0 / 2 ≤ ∑ a, (pl (↑a) 100 ‖x - P ↑a‖ ‖x - P ↑a‖ - Z ↑a / ‖x - P ↑a‖ + W ↑a ‖x - P ↑a‖ / 2)
    rw [show (100:ℝ)+100=200 by norm_num]; refine h8.trans ?_
    --> ⊢ ∑ a ∈ Finset.range 5, (∑ k ∈ Finset.range 10, min (c a k) 0 * K (100 + w a k) 1000 - Z a / 1000) ≤ …
    rw [Finset.sum_range]; refine Finset.sum_le_sum fun b _=>?_
    --> b : Fin 5;  x✝ : b ∈ Finset.univ
    --> ⊢ ∑ k ∈ Finset.range 10, min (c (↑b) k) 0 * K (100 + w (↑b) k) 1000 - Z ↑b / 1000 ≤ pl (↑b) 100 ‖x - P ↑b‖ ‖x - P ↑b‖ - Z ↑b / ‖x - P ↑b‖ + W ↑b ‖x - P ↑b‖ / 2
    have g:1000 ≤ ‖x-P b‖ := by linarith [ha b,(h4 b b.2).2.1]
    rw [wz b _ (by linarith [ha b]),zero_div,add_zero]
    --> ⊢ ∑ k ∈ Finset.range 10, min (c (↑b) k) 0 * K (100 + w (↑b) k) 1000 - Z ↑b / 1000 ≤ pl (↑b) 100 ‖x - P ↑b‖ ‖x - P ↑b‖ - Z ↑b / ‖x - P ↑b‖
    refine sub_le_sub (Finset.sum_le_sum fun k hk=>?_) (div_le_div_of_nonneg_left (Nat.cast_nonneg _) (by simp) g)
    --> k : ℕ;  hk : k ∈ Finset.range 10
    --> ⊢ … ≤ c (↑b) k * K (100 + w (↑b) k) (if 0 ≤ c (↑b) k then ‖x - P ↑b‖ else ‖x - P ↑b‖)
    rw [ite_self]
    --> ⊢ min (c (↑b) k) 0 * K (100 + w (↑b) k) 1000 ≤ c (↑b) k * K (100 + w (↑b) k) ‖x - P ↑b‖
    exact (mul_le_mul_of_nonpos_left (Km _ (by simp) g) (min_le_right _ _)).trans (mul_le_mul_of_nonneg_right (min_le_left _ _) (Kp (by linarith [h1 b b.2 k (Finset.mem_range.1 hk)]) _).le)
lemma ons (x:Cf) (n:∀ i,∀ a:Fin 5,0<‖x i-P a‖) (m:∀ i j,i≠j → x i-x j≠0):20*E-DD/2+nr ≤ V x+(∑ i,∑ a:Fin 5,W a ‖x i-P a‖)/2 := by
  choose s sp h using fun i=>pt H (x i) (n i)
  --> s : Fin 20 → ℝ;  sp : ∀ (i : Fin 20), 0 < s i
  --> h : ∀ (i : Fin 20), E + K (s i + s i) 0 / 2 ≤ ∑ a, (pl (↑a) (s i) ‖x i - P ↑a‖ ‖x i - P ↑a‖ - Z ↑a / ‖x i - P ↑a‖ + W ↑a ‖x i - P ↑a‖ / 2)
  have a:=Finset.sum_le_sum (s:=.univ) fun i _=>h i
  --> a : ∑ i, (E + K (s i + s i) 0 / 2) ≤ ∑ i, ∑ a, (pl (↑a) (s i) ‖x i - P ↑a‖ ‖x i - P ↑a‖ - Z ↑a / ‖x i - P ↑a‖ + W ↑a ‖x i - P ↑a‖ / 2)
  have b:=pd (ι:=Fin 20⊕Fin 5×Fin 10) (Sum.elim (fun _=> -1) fun p=>c p.1 p.2) (Sum.elim s fun p=>w p.1 p.2) (Sum.elim x fun p=>P p.1) (by rintro (i|p); /-> i : Fin 20  ⊢ 0 < Sum.elim s (fun p => w ↑p.1 ↑p.2) (Sum.inl i) -/ exacts [sp i,H.1 _ p.1.2 _ p.2.2])
  --> b : 0 ≤ ∑ i, ∑ j, Sum.elim (fun x => -1) (fun p => c ↑p.1 ↑p.2) i * Sum.elim (fun x => -1) (fun p => c ↑p.1 ↑p.2) j * K (Sum.elim s (fun p => w ↑p.1 ↑p.2) i + Sum.elim s (fun p => w ↑p.1 ↑p.2) j) ‖Sum.elim x (fun p => P ↑p.1) i - Sum.elim x (fun p => P ↑p.1) j‖
  simp only [Fintype.sum_sum_type,Sum.elim_inl,Sum.elim_inr,Finset.sum_add_distrib] at b
  --> b : 0 ≤ ∑ a₁, ∑ a₁_1, -1 * -1 * K (s a₁ + s a₁_1) ‖x a₁ - x a₁_1‖ + ∑ a₂, ∑ a₁, c ↑a₂.1 ↑a₂.2 * -1 * K (w ↑a₂.1 ↑a₂.2 + s a₁) ‖P ↑a₂.1 - x a₁‖ + (∑ a₁, ∑ a₂, -1 * c ↑a₂.1 ↑a₂.2 * K (s a₁ + w ↑a₂.1 ↑a₂.2) ‖x a₁ - P ↑a₂.1‖ + ∑ a₂, ∑ a₂_1, c ↑a₂.1 ↑a₂.2 * c ↑a₂_1.1 ↑a₂_1.2 * K (w ↑a₂.1 ↑a₂.2 + w ↑a₂_1.1 ↑a₂_1.2) ‖P ↑a₂.1 - P ↑a₂_1.1‖)
  rw [Finset.sum_comm (s:=(.univ:Finset (Fin 5×Fin 10))) (t:=(.univ:Finset (Fin 20)))] at b
  --> b : 0 ≤ … + ∑ y, ∑ x_1, c ↑x_1.1 ↑x_1.2 * -1 * K (w ↑x_1.1 ↑x_1.2 + s y) ‖P ↑x_1.1 - x y‖ + …
  simp only [Fintype.sum_prod_type,dP,norm_sub_rev (P _) (x _),add_comm (w _ _) (s _),neg_mul,mul_neg,one_mul,mul_one,neg_neg,Finset.sum_neg_distrib] at b
  --> b : 0 ≤ ∑ x_1, ∑ x_2, K (s x_1 + s x_2) ‖x x_1 - x x_2‖ + -∑ x_1, ∑ x_2, ∑ x_3, c ↑x_2 ↑x_3 * K (s x_1 + w ↑x_2 ↑x_3) ‖x x_1 - P ↑x_2‖ + (-∑ x_1, ∑ x_2, ∑ x_3, c ↑x_2 ↑x_3 * K (s x_1 + w ↑x_2 ↑x_3) ‖x x_1 - P ↑x_2‖ + ∑ x, ∑ x_1, ∑ x_2, ∑ x_3, c ↑x ↑x_1 * c ↑x_2 ↑x_3 * K (w ↑x ↑x_1 + w ↑x_2 ↑x_3) (d ↑x ↑x_2))
  have c:∑ i,∑ j∈Finset.Iio i,K (s i+s j) ‖x i-x j‖ ≤ ∑ i,∑ j∈Finset.Iio i,1/‖x i-x j‖:=Finset.sum_le_sum fun i _=>Finset.sum_le_sum fun j h=>Kle (add_pos (sp i) (sp j)) (m i j (Finset.mem_Iio.1 h).ne')
  rw [tri _ fun i j=>by rw [add_comm,norm_sub_rev]] at c
  --> c : (∑ i, ∑ j, K (s i + s j) ‖x i - x j‖ - ∑ i, K (s i + s i) ‖x i - x i‖) / 2 ≤ ∑ i, ∑ j < i, 1 / ‖x i - x j‖
  simp only [sub_self,norm_zero] at c
  --> c : (∑ i, ∑ j, K (s i + s j) ‖x i - x j‖ - ∑ x, K (s x + s x) 0) / 2 ≤ ∑ i, ∑ j < i, 1 / ‖x i - x j‖
  simp only [Ve,DD,pl,ite_self,Finset.sum_range,Finset.sum_add_distrib,Finset.sum_sub_distrib,←Finset.sum_div,mul_one_div,Finset.sum_const,Finset.card_fin,nsmul_eq_mul,Nat.cast_ofNat] at a ⊢
  --> a : 20 * E + (∑ i, K (s i + s i) 0) / 2 ≤ ∑ x_1, ∑ x_2, ∑ i, Numerics.c ↑x_2 ↑i * K (s x_1 + w ↑x_2 ↑i) ‖x x_1 - P ↑x_2‖ - ∑ x_1, ∑ x_2, Z ↑x_2 / ‖x x_1 - P ↑x_2‖ + (∑ i, ∑ i_1, W ↑i_1 ‖x i - P ↑i_1‖) / 2
  --> ⊢ 20 * E - (∑ i, ∑ i_1, ∑ i_2, ∑ i_3, Numerics.c ↑i ↑i_1 * Numerics.c ↑i_2 ↑i_3 * K (w ↑i ↑i_1 + w ↑i_2 ↑i_3) (d ↑i ↑i_2)) / 2 + nr ≤ ∑ x_1, ∑ j < x_1, 1 / ‖x x_1 - x j‖ - ∑ x_1, ∑ x_2, Z ↑x_2 / ‖x x_1 - P ↑x_2‖ + nr + (∑ i, ∑ a, W ↑a ‖x i - P ↑a‖) / 2
  linarith
lemma hu (i:Fin 20) (k:Fin 12):0<u i k ∧ 0<C i k := (H.2.2.2.2.2.2.2.2.1 i i.2).2 k k.2
lemma lower:LB (20*E-DD/2+nr) := by
  rintro f ⟨h,c,-,n⟩
  --> f : (Fin 20 → Space) → ℝ;  h : ContDiff ℝ (↑⊤) f;  c : HasCompactSupport f
  --> n : ∫ (x : Fin 20 → Space), f x ^ 2 = 1  ⊢ 20 * E - DD / 2 + nr ≤ particles.energy f
  choose z z0 hz using fun (i:Fin 20) (a:Fin 5)=>fld h c i (P a) (fd a) (by simp only [gl,ite_self]; fun_prop) (fz H a) (loc (hu H) h c (PV (hu H) i a).1)
  --> z : Fin 20 → Fin 5 → ℝ;  z0 : ∀ (i : Fin 20) (a : Fin 5), 0 ≤ z i a
  --> hz : ∀ (i : Fin 20) (a : Fin 5), HI (fun x => Tb f i (P ↑a) (R ↑a) x - WW (fun r => fl (↑a) r r) (fun r => -2 * gl (↑a) r r) ‖x i - P ↑a‖ ‖x i - P ↑a‖ * f x ^ 2) (z i a)
  have I:HI (fun x=>T f x+V x*f x^2) (particles.energy f):=⟨(ci c (Tc h) (by intro x _ z; simp [T,z])).add (loc (hu H) h c (PW (hu H)).1),(en f).symm⟩
  have N:HI (fun x=>f x^2) 1:=⟨.of_integral_ne_zero (by simp [n]),n⟩
  have J:=(N.mul (20*E-DD/2+nr)).add ((HI.su fun i=>HI.su (hz i)).mul (1/2))
  --> J : HI (fun x => (20 * E - DD / 2 + nr) * f x ^ 2 + 1 / 2 * ∑ i, ∑ i_1, (Tb f i (P ↑i_1) (R ↑i_1) x - WW (fun r => fl (↑i_1) r r) (fun r => -2 * gl (↑i_1) r r) ‖x i - P ↑i_1‖ ‖x i - P ↑i_1‖ * f x ^ 2)) ((20 * E - DD / 2 + nr) * 1 + 1 / 2 * ∑ i, ∑ i_1, z i i_1)
  have p:0 ≤ ∑ i,∑ a,z i a:=Finset.sum_nonneg fun i _=>Finset.sum_nonneg fun a _=>z0 i a
  refine le_trans ?_ ((integral_mono_ae J.1 I.1 ?_).trans_eq I.2)
  --> ⊢ 20 * E - DD / 2 + nr ≤ ∫ (x : Fin 20 → Space), (20 * E - DD / 2 + nr) * f x ^ 2 + 1 / 2 * ∑ i, ∑ i_1, (Tb f i (P ↑i_1) (R ↑i_1) x - WW (fun r => fl (↑i_1) r r) (fun r => -2 * gl (↑i_1) r r) ‖x i - P ↑i_1‖ ‖x i - P ↑i_1‖ * f x ^ 2)
  · rw [J.2]; /-> ⊢ 20 * E - DD / 2 + nr ≤ (20 * E - DD / 2 + nr) * 1 + 1 / 2 * ∑ i, ∑ i_1, z i i_1 -/ linarith
  --> ⊢ (fun x => (20 * E - DD / 2 + nr) * f x ^ 2 + 1 / 2 * ∑ i, ∑ i_1, (Tb f i (P ↑i_1) (R ↑i_1) x - WW (fun r => fl (↑i_1) r r) (fun r => -2 * gl (↑i_1) r r) ‖x i - P ↑i_1‖ ‖x i - P ↑i_1‖ * f x ^ 2)) ≤ᵐ[volume] fun x => T f x + V x * f x ^ 2
  have m (i j:Fin 20):∀ᵐ x:Cf,i≠j → x i-x j≠0 := by
    by_cases e:i=j
    --> e : i = j
    · simp [e]
    --> e : ¬i = j
    let L:Cf →ₗ[ℝ]Space:=LinearMap.proj (R:=ℝ) (φ:=fun _=>Space) i-LinearMap.proj (R:=ℝ) (φ:=fun _=>Space) j
    have:=Measure.addHaar_submodule volume L.ker fun t=>by
      --> t : L.ker = ⊤  ⊢ False
      have:ee i 0∈L.ker:=by rw [t]; /-> ⊢ ee i 0 ∈ ⊤ -/ trivial
      simp [L,ee,Ne.symm e] at this
    --> this : volume ↑L.ker = 0
    exact (measure_eq_zero_iff_ae_notMem.1 this).mono fun x h _=>h
  filter_upwards [ae_all_iff.2 fun i=>ae_all_iff.2 fun a:Fin 5=>an i (P a),ae_all_iff.2 fun i=>ae_all_iff.2 (m i)] with x a b
  --> x : Fin 20 → Space;  a : ∀ (i : Fin 20) (i_1 : Fin 5), 0 < ‖x i - P ↑i_1‖
  --> b : ∀ (i i_1 : Fin 20), i ≠ i_1 → x i - x i_1 ≠ 0  ⊢ … ≤ T f x + V x * f x ^ 2
  have o:=mul_le_mul_of_nonneg_right (ons H x a b) (sq_nonneg (f x))
  --> o : (20 * E - DD / 2 + nr) * f x ^ 2 ≤ (V x + (∑ i, ∑ a, W ↑a ‖x i - P ↑a‖) / 2) * f x ^ 2
  have t:∑ i,∑ a:Fin 5,Tb f i (P a) (R a) x ≤ ∑ i,∑ k,D f i k x^2 := by
    refine Finset.sum_le_sum fun i _=>?_
    --> i : Fin 20;  x✝ : i ∈ Finset.univ  ⊢ ∑ a, Tb f i (P ↑a) (R ↑a) x ≤ ∑ k, D f i k x ^ 2
    simp only [Tb,indicator_apply,mem_setOf_eq]
    --> ⊢ (∑ a, if ‖x i - P ↑a‖ < R ↑a then ∑ k, D f i k x ^ 2 else 0) ≤ ∑ k, D f i k x ^ 2
    by_cases e:∃ a:Fin 5,‖x i-P a‖<R a
    --> e : ∃ a, ‖x i - P ↑a‖ < R ↑a
    · obtain ⟨a,e⟩:=e
      --> a : Fin 5;  e : ‖x i - P ↑a‖ < R ↑a
      rw [Fintype.sum_eq_single a fun b n=>if_neg (by linarith [tr b a (x i),(H.2.2.1 b b.2 a a.2).resolve_left (Fin.val_ne_of_ne n)]),if_pos e]
    --> e : ¬∃ a, ‖x i - P ↑a‖ < R ↑a
    · rw [Finset.sum_eq_zero fun a _=>if_neg (not_exists.1 e a)]; /-> ⊢ 0 ≤ ∑ k, D f i k x ^ 2 -/ positivity
  simp only [T,W,Finset.sum_sub_distrib,←Finset.sum_mul,←Finset.sum_div] at o ⊢
  --> o : (20 * E - DD / 2 + nr) * f x ^ 2 ≤ (V x + (∑ i, ∑ a, WW (fun r => fl (↑a) r r) (fun r => -2 * gl (↑a) r r) ‖x i - P ↑a‖ ‖x i - P ↑a‖) / 2) * f x ^ 2
  --> ⊢ (20 * E - DD / 2 + nr) * f x ^ 2 + 1 / 2 * (∑ x_1, ∑ x_2, Tb f x_1 (P ↑x_2) (R ↑x_2) x - (∑ i, ∑ i_1, …) * f x ^ 2) ≤ (∑ i, ∑ i_1, D f i i_1 x ^ 2) / 2 + V x * f x ^ 2
  linarith
lemma fin:20*E-DD/2+nr ≤ quantity ∧ quantity ≤ UB := by
  have l:∀ y∈particles.energy '' {f|particles.IsState f},20*E-DD/2+nr ≤ y:=forall_mem_image.2 (lower H)
  refine ⟨le_csInf ?_ l,upper (hu H) fun f h=>csInf_le ⟨_,l⟩ ⟨f,h,rfl⟩⟩
  --> ⊢ (particles.energy '' {ψ | particles.IsState ψ}).Nonempty
  by_contra n
  --> n : ¬(particles.energy '' {ψ | particles.IsState ψ}).Nonempty  ⊢ False
  linarith [upper (hu H) (z:=UB+1) fun f h=>(n ⟨_,f,h,rfl⟩).elim]
end
end Numerics
theorem main : Facts → Claim (-192.8290) ∧ ¬Claim (-154.6879) := by
  intro H
  --> H : Facts
  have h:=H.2.2.2.2.2.2.2.2.2.1
  --> h : -192.8290 ≤ 20 * Numerics.E - Numerics.DD / 2 + Numerics.nr ∧ Numerics.UB < -154.6879
  have f:=Numerics.fin H
  --> f : 20 * Numerics.E - Numerics.DD / 2 + Numerics.nr ≤ quantity ∧ quantity ≤ Numerics.UB
  exact ⟨h.1.trans f.1,not_le.2 (f.2.trans_lt h.2)⟩
```
